# Two isomers of AlBeLiH: bounds proved in Lean

## Problem

I want rigorous lower and upper bounds on the ground-state energy of AlBeLiH at a geometry A minus that at a geometry B, in hartree. The Hamiltonian is the nonrelativistic Coulomb one, with fixed point nuclei, and each energy includes their repulsion. The Lean file below gives their positions in bohr. Each energy is the infimum over states of every spin.

## Result

The exact value is between -13.75575 and 13.662548.

## The claim in Lean 4

```lean
import Mathlib

open MeasureTheory

abbrev Space := EuclideanSpace ℝ (Fin 3)

/-- `N` quantum particles: their masses, their potential energy, and a condition on their wave function. -/
structure Particles (N : ℕ) where
  mass : Fin N → ℝ
  potential : (Fin N → Space) → ℝ
  Allowed : ((Fin N → Space) → ℝ) → Prop

def Particles.IsState {N : ℕ} (S : Particles N) (ψ : (Fin N → Space) → ℝ) : Prop :=
  ContDiff ℝ (⊤ : ℕ∞) ψ ∧ HasCompactSupport ψ ∧ S.Allowed ψ ∧ ∫ x, ψ x ^ 2 = 1

noncomputable def kinetic {N : ℕ} (mass : Fin N → ℝ) (ψ : (Fin N → Space) → ℝ)
    (x : Fin N → Space) : ℝ :=
  ∑ i, ∑ k, fderiv ℝ ψ x (Pi.single i (EuclideanSpace.single k 1)) ^ 2 / (2 * mass i)

noncomputable def Particles.energy {N : ℕ} (S : Particles N) (ψ : (Fin N → Space) → ℝ) : ℝ :=
  ∫ x, (kinetic S.mass ψ x + S.potential x * ψ x ^ 2)

noncomputable def Particles.groundEnergy {N : ℕ} (S : Particles N) : ℝ :=
  sInf (S.energy '' {ψ | S.IsState ψ})

/-- The Pauli principle for electrons, of which the first `up` have spin up and the rest spin down. -/
def Pauli {N : ℕ} (up : ℕ) (ψ : (Fin N → Space) → ℝ) : Prop :=
  ∀ i j : Fin N, i ≠ j → (i.val < up ↔ j.val < up) → ∀ x, ψ (x ∘ Equiv.swap i j) = -ψ x

/-- The Coulomb energy of electrons at `x`, among nuclei given as (charge, position). -/
noncomputable def coulomb {N : ℕ} (nuclei : List (ℝ × Space)) (x : Fin N → Space) : ℝ :=
  ∑ i, ((∑ j ∈ Finset.Iio i, 1 / ‖x i - x j‖) - (nuclei.map fun n => n.1 / ‖x i - n.2‖).sum)

/-- The Coulomb repulsion of the nuclei, with each pair counted once. -/
noncomputable def nuclearRepulsion : List (ℝ × Space) → ℝ
  | [] => 0
  | n :: rest => (rest.map fun m => n.1 * m.1 / ‖n.2 - m.2‖).sum + nuclearRepulsion rest

/-- `N` electrons, `up` of them with spin up, among fixed nuclei. -/
noncomputable def molecule (N up : ℕ) (nuclei : List (ℝ × Space)) : Particles N where
  mass _ := 1
  potential x := coulomb nuclei x + nuclearRepulsion nuclei
  Allowed := Pauli up

/-- The same particles, with a further condition on their wave function. -/
def Particles.restrict {N : ℕ} (S : Particles N) (P : ((Fin N → Space) → ℝ) → Prop) : Particles N :=
  { S with Allowed := fun ψ => S.Allowed ψ ∧ P ψ }

/-- The same particles, with `V` added to their potential energy. -/
def Particles.perturb {N : ℕ} (S : Particles N) (V : (Fin N → Space) → ℝ) : Particles N :=
  { S with potential := fun x => S.potential x + V x }

/-- The energy levels, by the min-max principle. They are counted from 0, with multiplicity. -/
noncomputable def Particles.level {N : ℕ} (S : Particles N) (k : ℕ) : ℝ :=
  sInf {E | ∃ ψ : Fin (k + 1) → (Fin N → Space) → ℝ, ∀ c : Fin (k + 1) → ℝ, ∑ a, c a ^ 2 = 1 →
    S.IsState (∑ a, c a • ψ a) ∧ S.energy (∑ a, c a • ψ a) ≤ E}

noncomputable def mean {N : ℕ} (f ψ : (Fin N → Space) → ℝ) : ℝ :=
  ∫ x, f x * ψ x ^ 2

/-- The value of `A` in the ground state, or its least value if there are several: the lower limit of
`A ψ` as the energy of `ψ` tends to the lowest. -/
noncomputable def Particles.groundValue {N : ℕ} (S : Particles N) (A : ((Fin N → Space) → ℝ) → ℝ) : ℝ :=
  sSup {a | ∃ ε > 0, ∀ ψ, S.IsState ψ → S.energy ψ ≤ S.groundEnergy + ε → a ≤ A ψ}

noncomputable def geometryA : List (ℝ × Space) :=
  [(3, !₂[0.041, -2.361, -3.306]), (13, !₂[-0.009, -0.113, 1.793]), (4, !₂[0.064, 1.928, -2.193]),
   (1, !₂[-0.256, 0.839, -4.622])]

noncomputable def geometryB : List (ℝ × Space) :=
  [(3, !₂[-3.193, -2.504, 0]), (4, !₂[-2.685, 2.303, 0]), (13, !₂[1.252, -0.21, 0]),
   (1, !₂[4.037, 1.033, 0])]

noncomputable def quantity : ℝ :=
  (molecule 21 11 geometryA).groundEnergy
    - (molecule 21 11 geometryB).groundEnergy

def Claim (bound : ℝ) : Prop :=
  bound ≤ quantity
```

## Numerical facts

These assertions were checked in ball arithmetic. The proof assumes them, as the proposition `Facts` about exact real numbers, with their definitions in the namespace `Numerics`. A body of `...` stands for an array in the certificate.

```python
# Left out here: 66 repetitive lines, which define qm_gauss_derivative, qm_gauss_coefficient, qm_boys_down, qm_hermite_coulomb, qm_expansion, qm_product, qm_overlap, qm_slopes, qm_triple, sg, ng, lb.

def co(i0: Nat, i1: Nat, i2: Nat, i3: Nat) -> Real: ...
def lq(i0: Nat, i1: Nat) -> Real: ...
def rz(i0: Nat, i1: Nat) -> Real: ...
def lo(i0: Nat, i1: Nat, i2: Nat) -> Real: ...
def oc(i0: Nat, i1: Nat, i2: Nat) -> Real: ...
def lD(i0: Nat, i1: Nat) -> Real: ...
def eU(i0: Nat) -> Real: ...
def sig(i0: Nat) -> Real: ...
def uc(i0: Nat, i1: Nat) -> Real: ...
def lu(i0: Nat, i1: Nat) -> Real: ...
def vc(i0: Nat, i1: Nat) -> Real: ...
def lv(i0: Nat, i1: Nat) -> Real: ...
def off(i0: Nat) -> Real: ...
def lr(i0: Nat) -> Real: ...
def lqg(i0: Nat) -> Real: ...
def rg(i0: Nat, i1: Nat) -> Real: ...
def za(i0: Nat, i1: Nat, i2: Nat) -> Real: ...
def zb(i0: Nat, i1: Nat, i2: Nat) -> Real: ...
def th(i0: Nat) -> Real: ...
def tau() -> Real: ...
def cnt(i0: Nat) -> Nat: ...
def nM() -> Nat: ...
def nU() -> Nat: ...
def la(i0: Nat) -> Real: ...
def pc(i0: Nat) -> Real: ...
def pP(i0: Nat, i1: Nat, i2: Nat) -> Real: ...
def Cf(i0: Nat, i1: Nat, i2: Nat) -> Real: ...
def XX(i0: Nat, i1: Nat, i2: Nat) -> Real: ...
def lam(i0: Nat, i1: Nat, i2: Nat) -> Real: ...
def nH() -> Nat: ...
def lh(i0: Nat) -> Real: ...
def hP(i0: Nat, i1: Nat, i2: Nat) -> Real: ...
def hC(i0: Nat, i1: Nat, i2: Nat, i3: Nat) -> Real: ...
@table(72)
def tt(j: Nat) -> Real:
    return 0.4 * real(2) ** j / 268435456
@table(72)
def cc(j: Nat) -> Real:
    return 0.6931 * sqrt(tt(j) / pi)
def ov(a: Real) -> Real:
    return sqrt(pi / a) ** 3
@table(72)
def nn(j: Nat) -> Real:
    return cc(j) / ov(4 * tt(j))
@table(3, 20)
def bb(A: Nat, p: Nat) -> Real:
    return real(0) if p == 0 else exp(lb(A, p))
@table(3, 11)
def qq(A: Nat, p: Nat) -> Real:
    return exp(lq(A, p))
@table(3, 3, 11)
def oa(A: Nat, k: Nat, p: Nat) -> Real:
    return exp(lo(A, k, p))
@table(3, 3)
def De(A: Nat, k: Nat) -> Real:
    return exp(lD(A, k))
@table(3, 16)
def ua(A: Nat, p: Nat) -> Real:
    return exp(lu(A, p))
@table(4, 27)
def va(A: Nat, p: Nat) -> Real:
    return exp(lv(A, p))
@table(6)
def qg(p: Nat) -> Real:
    return exp(lqg(p))
def ZZ(A: Nat) -> Real:
    return real(13) if A == 0 else real(4) if A == 1 else real(3) if A == 2 else real(1)
def pick(d: Nat, x: Real, y: Real, z: Real) -> Real:
    return x if d == 0 else y if d == 1 else z
def RR(g: Nat, A: Nat, d: Nat) -> Real:
    return (pick(d, -0.009, -0.113, 1.793) if A == 0 else pick(d, 0.064, 1.928, -2.193) if A == 1 else pick(d, 0.041, -2.361, -3.306) if A == 2 else pick(d, -0.256, 0.839, -4.622)) if g == 0 else (pick(d, 1.252, -0.21, 0) if A == 0 else pick(d, -2.685, 2.303, 0) if A == 1 else pick(d, -3.193, -2.504, 0) if A == 2 else pick(d, 4.037, 1.033, 0))
def tay(c: Real, u: Real) -> Real:
    return c * (1 - u) - abs(c) * (u * u) / 2
def tm(y: Nat, i: Nat, e: Nat, s: Real, c: Real, a: Real) -> Real:
    return (exp(-a * sg(y, i)) * (s * c if e == 0 else tay(s * c, a * (sg(y, i + 1) - sg(y, i))))) if i < ng(y) else (s * c if a == 0 else -abs(s * c) * exp(-a * sg(y, i)))
def eco(A: Nat, f: Nat, j: Nat, i: Nat, e: Nat, s: Real) -> Real:
    return sum(tm(4, i, e, s, co(A, f, j, p), bb(A, p)) for p in range(20))
def eon(A: Nat, j: Nat, i: Nat, e: Nat, s: Real) -> Real:
    return sum(tm(4, i, e, s, co(A, 0, j, p) + co(A, 1, j, p), bb(A, p)) for p in range(20))
@table(3, 13, 20)
def smc(A: Nat, j: Nat, p: Nat) -> Real:
    return -(2.8285 / ov(4 * tt(28 + j))) * (co(A, 4, j, p) * ov(bb(A, p) + 2 * tt(28 + j)))
def red(a: Real, b: Real) -> Real:
    return a * b / (a + b)
def epay(A: Nat, j: Nat, i: Nat, e: Nat, s: Real) -> Real:
    return sum(tm(4, i, e, s, co(A, 1, j, p) - co(A, 3, j, p), bb(A, p)) + tm(4, i, e, s, smc(A, j, p), red(bb(A, p), 2 * tt(28 + j))) for p in range(20))
def eorb(A: Nat, k: Nat, i: Nat, e: Nat, s: Real) -> Real:
    return sum(tm(4, i, e, s, oc(A, k, p), oa(A, k, p)) for p in range(11))
def mc(A: Nat, q: Nat, t: Real) -> Real:
    return rz(A, q) * ov(qq(A, q) + t)
@table(3, 13, 20, 11)
def Uc(A: Nat, j: Nat, p: Nat, q: Nat) -> Real:
    return cc(28 + j) * co(A, 2, j, p) * mc(A, q, tt(28 + j))
@table(3, 13, 20, 11)
def Ua(A: Nat, j: Nat, p: Nat, q: Nat) -> Real:
    return bb(A, p) + red(qq(A, q), tt(28 + j))
def eUU(A: Nat, i: Nat, e: Nat, s: Real) -> Real:
    return sum(tm(6, i, e, s, Uc(A, j, p, q), Ua(A, j, p, q)) for j in range(13) for p in range(20) for q in range(11)) + sum(tm(6, i, e, s, -uc(A, p), ua(A, p)) for p in range(16))
def eV(y: Nat, A: Nat, i: Nat, e: Nat, s: Real) -> Real:
    return sum(tm(y, i, e, s, vc(A, p), va(A, p)) for p in range(27))
def env(A: Nat, r: Real) -> Real:
    return max(0, min(1, ((3.5 if A == 0 else 2.7 if A == 1 else 2.8) - r) / 1.8))
def envl(A: Nat, i: Nat) -> Real:
    return env(A, sqrt(sg(4, i + 1))) if i < ng(4) else 0
def fhi(A: Nat, k: Nat, i: Nat) -> Real:
    return max((-min(eorb(A, k, i, 0, -1), eorb(A, k, i, 1, -1))), -min(eorb(A, k, i, 0, 1), eorb(A, k, i, 1, 1))) ** 2
def flo(A: Nat, k: Nat, i: Nat) -> Real:
    return max(0, max(-(-min(eorb(A, k, i, 0, -1), eorb(A, k, i, 1, -1))), min(eorb(A, k, i, 0, 1), eorb(A, k, i, 1, 1)))) ** 2
def Rhi(A: Nat, i: Nat) -> Real:
    return (fhi(A, 0, i) / De(A, 0) + fhi(A, 1, i) / De(A, 1)) * exp(-0.2 * sg(4, i)) + fhi(A, 2, i) / De(A, 2) * (sg(4, i + 1) * exp(-0.19 * sg(4, i)) if i < ng(4) else 6)
def rlo(A: Nat, i: Nat) -> Real:
    return (flo(A, 0, i) + flo(A, 1, i) + flo(A, 2, i) * sg(4, i)) * exp(-0.2 * sg(4, i + 1)) if i < ng(4) else 0
def Dlo(A: Nat, j: Nat, i: Nat) -> Real:
    return nn(28 + j) / 2 * min(eco(A, 4, j, i, 0, 1), eco(A, 4, j, i, 1, 1)) + (0 if j == 0 else nn(28 + (j - 1)) / 2 * min(eco(A, 3, j - 1, i, 0, 1), eco(A, 3, j - 1, i, 1, 1)))
def wc(A: Nat, j: Nat, p: Nat) -> Real:
    return 2 * co(A, 0, j, p) + co(A, 1, j, p)
def xa(A: Nat, j: Nat, p: Nat, q: Nat) -> Real:
    return bb(A, p) + red(qq(A, q), 2 * tt(28 + j))
@table(3, 13, 20, 11)
def c1(A: Nat, j: Nat, p: Nat, q: Nat) -> Real:
    return nn(28 + j) * (wc(A, j, p) * mc(A, q, 2 * tt(28 + j)) * ov(xa(A, j, p, q) + 2 * tt(28 + j)))
@table(3, 13, 20, 11)
def a1(A: Nat, j: Nat, p: Nat, q: Nat) -> Real:
    return red(xa(A, j, p, q), 2 * tt(28 + j))
@table(3, 13, 20)
def c2(A: Nat, j: Nat, p: Nat) -> Real:
    return -(nn(28 + j) / 2) * ((co(A, 0, j, p) + co(A, 1, j, p)) * ov(bb(A, p) + 4 * tt(28 + j)))
@table(3, 13, 20, 20)
def c3(A: Nat, j: Nat, p: Nat, q: Nat) -> Real:
    return cc(28 + j) * (co(A, 2, j, p) * co(A, 5, 0, q) * ov(bb(A, p) + bb(A, q) + tt(28 + j)))
@table(3, 13, 20, 20)
def a3(A: Nat, j: Nat, p: Nat, q: Nat) -> Real:
    return red(bb(A, p) + bb(A, q), tt(28 + j))
def eloc(A: Nat, i: Nat, e: Nat, s: Real) -> Real:
    return sum(sum(tm(A, i, e, s, c1(A, j, p, q), a1(A, j, p, q)) for p in range(20) for q in range(11)) + sum(tm(A, i, e, s, c2(A, j, p), red(bb(A, p), 4 * tt(28 + j))) for p in range(20)) for j in range(13)) + sum(tm(A, i, e, s, c3(A, j, p, q), a3(A, j, p, q)) for j in range(13) for p in range(20) for q in range(20))
def gc(A: Nat, j: Nat, p: Nat) -> Real:
    return rg(A, p) * ov(qg(p) + 2 * tt(j))
def ga(j: Nat, p: Nat) -> Real:
    return red(qg(p), 2 * tt(j))
def eglob(A: Nat, i: Nat, e: Nat, s: Real) -> Real:
    return sum(tm(A, i, e, s, 2 * nn(j) * (gc(A, j, p) * ov(ga(j, p) + 2 * tt(j))), red(ga(j, p), 2 * tt(j))) for j in range(28) for p in range(6))
def CL(A: Nat, j: Nat) -> Real:
    return sum(wc(A, j, p) * mc(A, q, 2 * tt(28 + j)) * mc(A, r, 2 * tt(28 + j)) * ov(xa(A, j, p, q) + red(qq(A, r), 2 * tt(28 + j))) for p in range(20) for q in range(11) for r in range(11))
def sS(a: Real, b: Real, d: Real) -> Real:
    return ov(a + b) * exp(-red(a, b) * d)
def sT(a: Real, b: Real, d: Real) -> Real:
    return red(a, b) * (3 - 2 * red(a, b) * d) * sS(a, b, d)
@table(1)
def hpi(i: Nat) -> Real:
    return sqrt(pi) / 2
def erq(x: Real) -> Real:
    return hpi(0) * erf(x) / x
def F0(x: Real) -> Real:
    return boys(0, x) if x < 0.00000000000123 else erq(sqrt(x))
def sC(a: Real, b: Real, d: Real) -> Real:
    return F0(red(a, b) * d) / (a * b * sqrt(a + b))
def CG(g: Nat, j: Nat) -> Real:
    return sum(gc(A, j, p) * gc(B, j, q) * sS(ga(j, p), ga(j, q), (RR(g, A, 0) - RR(g, B, 0)) ** 2 + (RR(g, A, 1) - RR(g, B, 1)) ** 2 + (RR(g, A, 2) - RR(g, B, 2)) ** 2) for A in range(4) for p in range(6) for B in range(4) for q in range(6))
def ob(A: Nat, i: Nat, p: Nat) -> Real:
    return oa(A, min(i, 2), p // 2) + 0.1
def sgn(p: Nat) -> Real:
    return real(1) if p % 2 == 0 else -real(1)
def od(A: Nat, i: Nat, p: Nat) -> Real:
    return (oc(A, i, p // 2) if p % 2 == 0 else 0) if i < 2 else sgn(p) * oc(A, 2, p // 2) * 50 * exp(0.000025 / ob(A, i, p))
def oP(g: Nat, A: Nat, i: Nat, p: Nat, d: Nat) -> Real:
    return RR(g, A, d) + (sgn(p) * 0.005 / ob(A, i, p) if i == d + 2 else 0)
@table(nM())
def pa(b: Nat) -> Real:
    return exp(la(b))
def nt(k: Nat) -> Nat:
    return 27 if k < 4 * nM() else 1 if k < 5 * nM() else 22 if k < 5 * nM() + 15 else 352
def kA(k: Nat) -> Nat:
    return k // nM() if k < 5 * nM() else (k - 5 * nM()) % 15 // 5
def ki(k: Nat) -> Nat:
    return (k - 5 * nM()) % 5
def lc(k: Nat, u: Nat) -> Real:
    return vc(kA(k), u) if k < 4 * nM() else 1 if k < 5 * nM() + 15 else uc(kA(k), u // 22)
def le(k: Nat, u: Nat) -> Real:
    return va(kA(k), u) if k < 4 * nM() else 0 if k < 5 * nM() + 15 else ua(kA(k), u // 22)
def rc(k: Nat, u: Nat) -> Real:
    return pc(k % nM()) if k < 5 * nM() else od(kA(k), ki(k), u % 22)
def re(k: Nat, u: Nat) -> Real:
    return pa(k % nM()) if k < 5 * nM() else ob(kA(k), ki(k), u % 22)
def rP(g: Nat, k: Nat, u: Nat, d: Nat) -> Real:
    return pP(g, k % nM(), d) if k < 5 * nM() else oP(g, kA(k), ki(k), u % 22, d)
nK = 5 * nM() + 30
nZ = 46 + 4 * nU()
nD = nM() + nZ
@table(nK, 352)
def ba(k: Nat, u: Nat) -> Real:
    return le(k, u) + re(k, u) if u < nt(k) else 1
@table(2, nK, 352)
def bc(g: Nat, k: Nat, u: Nat) -> Real:
    return lc(k, u) * rc(k, u) * exp(-red(le(k, u), re(k, u)) * ((RR(g, kA(k), 0) - rP(g, k, u, 0)) ** 2 + (RR(g, kA(k), 1) - rP(g, k, u, 1)) ** 2 + (RR(g, kA(k), 2) - rP(g, k, u, 2)) ** 2)) if u < nt(k) else 0
@table(2, nK, 352, 3)
def bP(g: Nat, k: Nat, u: Nat, d: Nat) -> Real:
    return (le(k, u) * RR(g, kA(k), d) + re(k, u) * rP(g, k, u, d)) / (le(k, u) + re(k, u)) if u < nt(k) else 0
@table(2, nK, nK)
def BC(g: Nat, k: Nat, l: Nat) -> Real:
    return pi * sqrt(pi) * sum(0 if bc(g, k, u) == 0 else bc(g, k, u) * sum(0 if bc(g, l, v) == 0 else bc(g, l, v) * sC(ba(k, u), ba(l, v), (bP(g, k, u, 0) - bP(g, l, v, 0)) ** 2 + (bP(g, k, u, 1) - bP(g, l, v, 1)) ** 2 + (bP(g, k, u, 2) - bP(g, l, v, 2)) ** 2) for v in range(nt(l))) for u in range(nt(k))) if l <= k else 0
def BS(g: Nat, k: Nat, l: Nat) -> Real:
    return sum(bc(g, k, u) * bc(g, l, v) * sS(ba(k, u), ba(l, v), (bP(g, k, u, 0) - bP(g, l, v, 0)) ** 2 + (bP(g, k, u, 1) - bP(g, l, v, 1)) ** 2 + (bP(g, k, u, 2) - bP(g, l, v, 2)) ** 2) for u in range(nt(k)) for v in range(nt(l)))
@table(2, nK, nM())
def BO(g: Nat, k: Nat, b: Nat) -> Real:
    return BS(g, k, 4 * nM() + b)
@table(2, nM(), nM())
def TT(g: Nat, a: Nat, b: Nat) -> Real:
    return pc(a) * pc(b) * sT(pa(a), pa(b), (pP(g, a, 0) - pP(g, b, 0)) ** 2 + (pP(g, a, 1) - pP(g, b, 1)) ** 2 + (pP(g, a, 2) - pP(g, b, 2)) ** 2)
def Ln(x: Nat) -> Nat:
    return 4 if x < nM() else 1 if x < nM() + 30 else nM()
def Li(x: Nat, b: Nat) -> Nat:
    return b * nM() + x if x < nM() else 4 * nM() + x if x < nM() + 30 else 4 * nM() + b if x < nM() + 46 else (x - (nM() + 46)) // nU() * nM() + b
def Lc(g: Nat, x: Nat, b: Nat) -> Real:
    return real(1) if x < nM() + 30 else Cf(g, x - (nM() + 30), b)
@table(2, nD, nK)
def CK(g: Nat, x: Nat, l: Nat) -> Real:
    return sum(Lc(g, x, b) * BC(g, max(Li(x, b), l), min(Li(x, b), l)) for b in range(Ln(x)))
@table(2, nD, nD)
def CD(g: Nat, x: Nat, y: Nat) -> Real:
    return sum(Lc(g, y, b) * CK(g, x, Li(y, b)) for b in range(Ln(y)))
@table(2, nD, nM())
def OV(g: Nat, x: Nat, a: Nat) -> Real:
    return sum(Lc(g, x, b) * BO(g, Li(x, b), a) for b in range(Ln(x)))
@table(2, nD, nM())
def XT(g: Nat, x: Nat, b: Nat) -> Real:
    return sum(XX(g, x, a) * TT(g, a, b) for a in range(nM())) - 2 * OV(g, x, b)
def Lam(g: Nat, k: Nat, x: Nat) -> Real:
    return (real(1) if k == x else 0) if k < nM() else lam(g, k, x)
@table(2, nD, nD)
def GM(g: Nat, x: Nat, y: Nat) -> Real:
    return CD(g, x, y) + sum(XT(g, x, b) * XX(g, y, b) for b in range(nM()))
@table(2, nD, nD)
def GL(g: Nat, k: Nat, y: Nat) -> Real:
    return sum(GM(g, k, l) * Lam(g, l, y) for l in range(nD))
@table(2, 3, 5, 5)
def SO(g: Nat, A: Nat, i: Nat, j: Nat) -> Real:
    return BS(g, 5 * nM() + (5 * A + i), 5 * nM() + (5 * A + j))
@table(2, 3, 5, 5)
def UO(g: Nat, A: Nat, i: Nat, j: Nat) -> Real:
    return BS(g, 5 * nM() + (15 + (5 * A + i)), 5 * nM() + (5 * A + j))
def EE(g: Nat, k: Nat, x: Nat) -> Real:
    return OV(g, nM() + k, x) if x < nM() else real(1) if x == nM() + k else 0
def NN(g: Nat, x: Nat, y: Nat) -> Real:
    return sum(De(A, min(i, 2)) * (EE(g, 5 * A + i, x) * EE(g, 5 * A + i, y)) + 2 * (EE(g, 5 * A + i, x) * EE(g, 15 + (5 * A + i), y)) - sum(UO(g, A, i, j) * (EE(g, 5 * A + i, x) * EE(g, 5 * A + j, y)) for j in range(5)) for A in range(3) for i in range(5)) + sum(EE(g, 30 + k, x) * EE(g, 30 + k, y) for k in range(16))
K0 = 1 - sum(2 * ZZ(A) * exp(lr(A)) for A in range(4))
def HH(g: Nat, x: Nat, y: Nat) -> Real:
    return (K0 * TT(g, x, y) - OV(g, x, y) if x < nM() and y < nM() else 0) + 2 * (real(0) if x < nM() else lam(g, x, y)) - ((real(0) if x < nM() + 46 else real(1)) if x == y else 0) + NN(g, x, y) - 1 / tau() * sum(Lam(g, k, x) * GL(g, k, y) for k in range(nD))
def FN(g: Nat, k: Nat) -> Real:
    return sum(Cf(g, k, b) * OV(g, nM() + (30 + k), b) for b in range(nM()))
def CA(g: Nat, A: Nat) -> Real:
    return sum((De(A, min(i, 2)) + 101 * (eU(A) + 0.003) ** 2 / De(A, min(i, 2))) * SO(g, A, i, i) + 2 * UO(g, A, i, i) - sum(UO(g, A, i, j) * SO(g, A, i, j) for j in range(5)) for i in range(5))
def NR(g: Nat) -> Real:
    return sum(ZZ(A) * ZZ(B) / sqrt((RR(g, A, 0) - RR(g, B, 0)) ** 2 + (RR(g, A, 1) - RR(g, B, 1)) ** 2 + (RR(g, A, 2) - RR(g, B, 2)) ** 2) for A in range(4) for B in range(A))
def Ec(g: Nat) -> Real:
    return sum(nn(j) * CG(g, j) for j in range(28)) + sum(nn(28 + j) / 2 * CL(A, j) for A in range(3) for j in range(13))
e0 = sum(off(A) for A in range(4)) + sum(cc(j) / 2 for j in range(28))
def Elo(g: Nat) -> Real:
    return NR(g) - 21 * e0 - 2 * (Ec(g) + sum(CA(g, A) for A in range(3)) + sum(FN(g, k) for k in range(16)))
def rr(i: Nat) -> Real:
    return sqrt(sg(5, i))
@table(4, ng(5))
def VW(A: Nat, i: Nat) -> Real:
    return sg(5, i + 1) * max(0, (-min(eV(5, A, i, 0, -1), eV(5, A, i, 1, -1))))
def ric(A: Nat, l: Nat, i: Nat, r: Real, z: Real) -> Real:
    return real(l) * (real(l) + 1) - 2 * VW(A, i) / th(A) - (z + z ** 2 + r * ((zb(A, l, i) - za(A, l, i)) / (rr(i + 1) - rr(i))))
def nodes(A: Nat, l: Nat) -> Nat:
    return sum(1 if zb(A, l, i) < za(A, l, i + 1) else 0 for i in range(ng(5)))
def lad(i: Nat) -> Real:
    return real(0) if i == 0 else exp(real(i) / 22000 - 6)
@table(nH())
def ha(p: Nat) -> Real:
    return exp(lh(p))
@table(2, nH(), nH())
def hS(g: Nat, p: Nat, q: Nat) -> Real:
    return sS(ha(p), ha(q), (hP(g, p, 0) - hP(g, q, 0)) ** 2 + (hP(g, p, 1) - hP(g, q, 1)) ** 2 + (hP(g, p, 2) - hP(g, q, 2)) ** 2)
@table(2, nH(), nH())
def hK(g: Nat, p: Nat, q: Nat) -> Real:
    return exp(-red(ha(p), ha(q)) * ((hP(g, p, 0) - hP(g, q, 0)) ** 2 + (hP(g, p, 1) - hP(g, q, 1)) ** 2 + (hP(g, p, 2) - hP(g, q, 2)) ** 2))
@table(2, nH(), nH(), 3)
def hQ(g: Nat, p: Nat, q: Nat, d: Nat) -> Real:
    return (ha(p) * hP(g, p, d) + ha(q) * hP(g, q, d)) / (ha(p) + ha(q))
def hh(g: Nat, p: Nat, q: Nat) -> Real:
    return sT(ha(p), ha(q), (hP(g, p, 0) - hP(g, q, 0)) ** 2 + (hP(g, p, 1) - hP(g, q, 1)) ** 2 + (hP(g, p, 2) - hP(g, q, 2)) ** 2) - sum(ZZ(A) * (hK(g, p, q) * (2 * pi / (ha(p) + ha(q)) * boys(0, (ha(p) + ha(q)) * ((hQ(g, p, q, 0) - RR(g, A, 0)) ** 2 + (hQ(g, p, q, 1) - RR(g, A, 1)) ** 2 + (hQ(g, p, q, 2) - RR(g, A, 2)) ** 2)))) for A in range(4))
@table(2, 2, 11, 11)
def hW(g: Nat, s: Nat, i: Nat, j: Nat) -> Real:
    return sum(hC(g, s, j, p) * sum(hS(g, p, q) * hC(g, s, i, q) for q in range(nH())) for p in range(nH())) - sum(hW(g, s, k, j) * hW(g, s, k, i) / hW(g, s, k, k) for k in range(i))
@table(2, 2, 11, nH())
def hU(g: Nat, s: Nat, i: Nat, p: Nat) -> Real:
    return (hC(g, s, i, p) - sum(hW(g, s, k, i) / sqrt(hW(g, s, k, k)) * hU(g, s, k, p) for k in range(i))) / sqrt(hW(g, s, i, i))
@table(2, 2, nH(), nH())
def hD(g: Nat, s: Nat, p: Nat, q: Nat) -> Real:
    return sum(hU(g, s, i, p) * hU(g, s, i, q) for i in range(11-s))
def hG(g: Nat, p: Nat, q: Nat, r: Nat, s: Nat) -> Real:
    return (hD(g, 0, p, q) + hD(g, 1, p, q)) * (hD(g, 0, r, s) + hD(g, 1, r, s)) - hD(g, 0, p, s) * hD(g, 0, q, r) - hD(g, 1, p, s) * hD(g, 1, q, r)
def hG1(g: Nat, p: Nat, q: Nat, r: Nat, s: Nat) -> Real:
    return hG(g, p, q, r, s) + (hG(g, p, q, s, r) if s < r else 0)
def hG2(g: Nat, p: Nat, q: Nat, r: Nat, s: Nat) -> Real:
    return (hG1(g, p, q, r, s) + (hG1(g, q, p, r, s) if q < p else 0))
def hI(g: Nat, p: Nat, q: Nat, r: Nat, s: Nat) -> Real:
    return hK(g, p, q) * hK(g, r, s) * sC(ha(p) + ha(q), ha(r) + ha(s), (hQ(g, p, q, 0) - hQ(g, r, s, 0)) ** 2 + (hQ(g, p, q, 1) - hQ(g, r, s, 1)) ** 2 + (hQ(g, p, q, 2) - hQ(g, r, s, 2)) ** 2)
def Eup(g: Nat) -> Real:
    return NR(g) + sum((hD(g, 0, p, q) + hD(g, 1, p, q)) * hh(g, p, q) for p in range(nH()) for q in range(nH())) + pi ** 2 * sqrt(pi) * sum((hG2(g, p, q, r, s) + (hG2(g, r, s, p, q) if r < p else 0)) * hI(g, p, q, r, s) for p in range(nH()) for r in range(p+1) for q in range(p+1) for s in range(r+1))

assert all(sg(y, 0) == 0 and all(sg(y, i) < sg(y, i + 1) for i in range(ng(y))) for y in range(7))
assert all(0 <= sig(j) and sig(j) <= 0.99641 for j in range(13))
assert all(0 <= min(eco(A, 0, j, i, 0, 1), eco(A, 0, j, i, 1, 1)) and 0 <= min(eco(A, 2, j, i, 0, 1), eco(A, 2, j, i, 1, 1)) and 0 <= min(eco(A, 3, j, i, 0, 1), eco(A, 3, j, i, 1, 1)) and 0 <= min(eco(A, 4, j, i, 0, 1), eco(A, 4, j, i, 1, 1)) and 0 <= min(epay(A, j, i, 0, 1), epay(A, j, i, 1, 1)) and (-min(eco(A, 0, j, i, 0, -1), eco(A, 0, j, i, 1, -1))) <= sig(j) * envl(A, i) + 0.0004 and (-min(eco(A, 2, j, i, 0, -1), eco(A, 2, j, i, 1, -1))) <= (0.99641 - sig(j)) / 2 * envl(A, i) + 0.000398 and (-min(eon(A, j, i, 0, -1), eon(A, j, i, 1, -1))) <= 0.9988 * envl(A, i) + 0.0004 for A in range(3) for i in range(ng(4)+1) for j in range(13))
assert all((-min(eco(A, 5, 0, i, 0, -1), eco(A, 5, 0, i, 1, -1))) <= rlo(A, i) and all(0 < Dlo(A, j, i) for j in range(13)) and 1.01 * Rhi(A, i) * sum((cc(28 + j) * (-min(eco(A, 2, j, i, 0, -1), eco(A, 2, j, i, 1, -1)))) ** 2 / Dlo(A, j, i) for j in range(13)) <= 1 for A in range(3) for i in range(ng(4)+1))
assert all(-(eU(A) + 0.003) <= min(eUU(A, i, 0, 1), eUU(A, i, 1, 1)) and (-min(eUU(A, i, 0, -1), eUU(A, i, 1, -1))) <= eU(A) + 0.003 for A in range(3) for i in range(ng(6)+1))

def etot(A: Nat, i: Nat, e: Nat, s: Real) -> Real:
    return eglob(A, i, e, s) + (eloc(A, i, e, s) if A < 3 else 0) + eV(A, A, i, e, s)
assert all((ZZ(A) / exp(lr(A)) if i == 0 else ZZ(A) / sqrt(sg(A, min(i + e, ng(A))))) <= etot(A, i, e, 1) + off(A) for A in range(4) for i in range(ng(A)+1) for e in range(2))
assert all(lad(i + 1) * sum(cc(j) * exp(-tt(j) * lad(i) ** 2) for j in range(41)) <= 1 for i in range(420000))
assert sum(cc(j) / tt(j) for j in range(41)) <= lad(420000)

assert all(0 <= ric(A, l, i, rr(i), za(A, l, i)) and 0 <= ric(A, l, i, rr(i + 1), zb(A, l, i)) for A in range(4) for l in range(7) for i in range(ng(5)))
assert all(za(A, l, ng(5)) == -0.5 for A in range(4) for l in range(7))
assert all(0 < th(A) and sum(abs(vc(A, p)) * (2 / va(A, p) * exp(-(va(A, p) / 2) * sg(5, ng(5)))) for p in range(27)) <= th(A) / 8 and nodes(A, 6) == 0 and sum((2 * l + 1) * nodes(A, l) for l in range(6)) <= cnt(A) for A in range(4))

assert 0 < tau() and tau() + sum(th(A) for A in range(4)) <= K0
@table(2, 4, nU(), nM())
def QU(g: Nat, A: Nat, i: Nat, b: Nat) -> Real:
    return sum(Cf(g, 16 + (A * nU() + i), a) * (th(A) * TT(g, a, b) - BO(g, A * nM() + a, b)) for a in range(nM()))
assert all(cnt(A) <= nU() and psd(cnt(A), lambda i, j: -sum(Cf(g, 16 + (A * nU() + j), b) * QU(g, A, i, b) for b in range(nM())) - (real(1) if i == j else 0)) for g in range(2) for A in range(4))
assert all(psd(nD, lambda x, y: HH(g, x, y)) for g in range(2))

assert all(0 < hW(g, s, i, i) for g in range(2) for s in range(2) for i in range(11))

assert all(psd(5, lambda i, j: (real(1) if i == j else 0) - SO(g, A, i, j)) for g in range(2) for A in range(3))
assert -13.75575 <= show(Elo(0)) - show(Eup(1)) and show(Eup(0)) - show(Elo(1)) < 13.662548
```

The certificate's arrays, by value or by size: sg: 7 × 9299; ng = [6162, 4009, 4009, 3099, 9298, 6999, 3299]; lb: 3 × 20; co: 3 × 6 × 13 × 20; lq: 3 × 11; rz: 3 × 11; lo: 3 × 3 × 11; oc: 3 × 3 × 11; lD: 3 × 3; eU = [0.0014346794076344736, 0.0012900873224067997, 0.0002836725906555386]; sig = [0.9964, 0.9964, 0.9663352274893328, 0.6955879778925628, 0.0, 0.0, 0.0, 0.0, 0.0, 0.0, 0.0, 0.0, 0.0]; uc: 3 × 16; lu: 3 × 16; vc: 5 × 27; lv: 5 × 27; off = [0.0513715456065415, 0.0008911924173174961, 0.0009036493626244478, 6.39203782033428e-05]; lr = [-12.716898269296165, -12.206072645530174, -12.206072645530174, -11.512925464970229]; lqg: 6; rg: 4 × 6; za: 4 × 7 × 7000; zb: 4 × 7 × 7000; th = [0.318, 0.22, 0.192, 0.135]; tau = 0.13483100000000006; cnt = [39, 23, 23, 6]; nM = 198; nU = 39; la: 198; pc: 198; pP: 2 × 198 × 3; Cf: 2 × 172 × 198; XX: 2 × 400 × 198; lam: 2 × 400 × 400; nH = 100; lh: 100; hP: 2 × 100 × 3; hC: 2 × 2 × 11 × 100.

The calls to `show` printed:

```text
[-264.4752563551957747652231 +/- 3.21e-15]
[-278.2310061821409491330104 +/- 1.16e-16]
[-278.1565362735634089917215 +/- 1.16e-16]
[-264.4939884593040578116170 +/- 4.91e-15]
```

## Proof

Comments that start with `-->` or `/->` are Lean's own output: what is new in the first goal and its hypotheses before the next tactic, apart from very long entries. In them, … is a subterm that hasn't changed since that goal or hypothesis was last shown.

```lean
-- Left out here: 1260 repetitive declarations (Config, unit, unitOf, …, add_spins).
section
noncomputable section
namespace W
open QM Real Finset Numerics
theorem tt_pos (j) : 0 < tt j := by unfold tt; /-> ⊢ 0 < 0.4 * 2 ^ j / 268435456 -/ positivity
theorem cc_pos (j) : 0 < cc j := by have := tt_pos j; unfold cc; /-> this : 0 < tt j  ⊢ 0 < 0.6931 * √(tt j / π) -/ positivity
theorem ov_pos {a} (h : 0 < a) : 0 < ov a := by unfold ov; positivity
theorem nn_pos (j) : 0 < nn j := div_pos (cc_pos j) (ov_pos (by linarith [tt_pos j]))
macro "ps" : tactic => `(tactic| first | assumption | positivity | (simp only [nn, cc, ov, tt, bb, qq, oa, De, ua, va, qg, red, xa, Ua, a1, a3, ga, ob, pa, Numerics.ha, ba, Numerics.le, Numerics.re, ZZ]; positivity))
macro "fp" : tactic => `(tactic| fun_prop (disch := ps))
macro "isplit" : tactic => `(tactic| simp (disch := (intros; fp)) only [integral_add, integral_sub, integral_finsetSum, integral_const_mul, integral_div])
macro "sc" : tactic => `(tactic| refine Finset.sum_congr rfl fun _ _ => ?_)
def G (a : ℝ) (P x : Space) : ℝ := exp (-a * ‖x - P‖ ^ 2)
def dd (P Q : Space) : ℝ := (P 0 - Q 0)^2 + (P 1 - Q 1)^2 + (P 2 - Q 2)^2
def pt (f : ℕ → ℝ) : Space := !₂[f 0, f 1, f 2]
variable {a b : ℝ} {P Q x : Space}
theorem dd_eq : dd P Q = ‖P - Q‖^2 := by simp [dd, EuclideanSpace.norm_sq_eq, Fin.sum_univ_three]
theorem G_pos : 0 < G a P x := exp_pos _
theorem G_le (h : 0 ≤ a) : G a P x ≤ 1 := exp_le_one_iff.2 (by nlinarith [sq_nonneg ‖x-P‖])
theorem G_comm (a P x) : G a P x = G a x P := by simp [G, norm_sub_rev]
theorem G_add : G (a+b) P x = G a P x * G b P x := by simp only [G, ← exp_add]; ring_nf
@[fun_prop] theorem G_trial (h : 0 < a) : Trial (fun x => G a P x) := by unfold G; /-> ⊢ Trial fun x => rexp (-a * ‖x - P‖ ^ 2) -/ fp
@[fun_prop] theorem G_rapid (h : 0 < a) : Rapid (fun x => G a P x) := (G_trial h).rapid
@[fun_prop] theorem G_slow (h : 0 ≤ a) : Slow (fun x => G a P x) :=
  .of_bounded (by unfold G; fun_prop) 1 fun x => by rw [abs_of_pos G_pos]; /-> ⊢ G a P x ≤ 1 -/ exact G_le h
theorem G_mul (h : 0 < a + b) : G a P x * G b Q x = exp (-red a b * dd P Q) * G (a+b) (productCentre a P b Q) x := by
  simp only [G, ← exp_add, ← dd_eq, dd, productCentre, red]; congr 1; field_simp; ring
theorem pc_pt (f g : ℕ → ℝ) : productCentre a (pt f) b (pt g) = pt fun d => (a * f d + b * g d) / (a+b) := by
  ext k; fin_cases k <;> rfl
theorem G_h : G a P x = hermiteGauss a 0 (P - x) := by rw [hermiteGauss_zero, G, norm_sub_rev]
theorem conv (h : 0 ≤ a) (k : 0 < b) : ∫ z, G a P z * G b x z = ov (a+b) * G (red a b) P x := by
  have := hermiteGauss_gaussian (l := 0) (C := P) (P := x) k h
  --> this : ∫ (x_1 : Space), rexp (-a * ‖x_1 - P‖ ^ 2) * hermiteGauss b 0 (x - x_1) = √(π / (b + a)) ^ 3 * hermiteGauss (b * a / (b + a)) 0 (x - P)
  rw [add_comm, mul_comm b] at this
  --> this : … = √(π / (a + b)) ^ 3 * hermiteGauss (a * b / (a + b)) 0 (x - P)
  simpa only [hermiteGauss_zero, G, ov, red, norm_sub_rev x] using this
theorem GG (h : 0 < a) (k : 0 < b) : ∫ z, G a P z * G b Q z = sS a b (dd P Q) := by
  rw [conv h.le k, sS, dd_eq, G, norm_sub_rev]
theorem G_int (h : 0 < a) : ∫ z, G a P z = ov a := by
  simpa [G, red] using conv (P := P) (x := P) le_rfl h
def Tk (f g : Space → ℝ) := form₁ (fun _ => 0) f g
theorem Tk_comm (f g) : Tk f g = Tk g f := form₁_comm
theorem Tk_self (f) : Tk f f = (∫ x, gradSq f x) / 2 := by
  simp [Tk, form₁, gradSq, ← sum_div, integral_div, sq]
theorem Tk_nn (f) : 0 ≤ Tk f f := by rw [Tk_self]; unfold gradSq; positivity
theorem TG (h : 0 < a) (k : 0 < b) : Tk (G a P) (G b Q) = sT a b (dd P Q) := by
  have e (a P) : G a P = gto a P 0 := by ext x; /-> x : Space  ⊢ G a P x = gto a P 0 x -/ simp [G, gto]
  have p := add_pos h k
  --> p : 0 < a + b
  have s (A B) : qm_slopes a A 0 b B 0 = 2 * red a b * (1 - 2 * red a b * (A-B)^2) * qm_overlap a A 0 b B 0 := by
    simp [qm_slopes, qm_overlap, qm_product, qm_expansion, red]; field_simp; /-> ⊢ 2 * a * b * (A - B) * (B - A) + (a + b) = a + b - 2 * a * b * (A - B) ^ 2 -/ ring
  rw [Tk, form₁_eq (by fp) (G_trial h) (G_trial k), sT, ← GG h k]
  --> ⊢ ∑ k, (∫ (x : Space), pd (unit k) (fun x => G a P x) x * pd (unit k) (fun x => G b Q x) x) / 2 + ∫ (x : Space), 0 * (G a P x * G b Q x) = red a b * (3 - 2 * red a b * dd P Q) * ∫ (z : Space), G a P z * G b Q z
  simp only [e, gto_slopes p, gto_overlap p]
  --> ⊢ ∑ x, (∏ x_1, if x_1 = x then qm_slopes a (P.ofLp x_1) (0 x_1) b (Q.ofLp x_1) (0 x_1) else qm_overlap a (P.ofLp x_1) (0 x_1) b (Q.ofLp x_1) (0 x_1)) / 2 + ∫ (x : Space), 0 * (gto a P 0 x * gto b Q 0 x) = … * ∏ x, qm_overlap a (P.ofLp x) (0 x) b (Q.ofLp x) (0 x)
  simp [Fin.sum_univ_three, Fin.prod_univ_three, s, dd]; ring
theorem hc0 : hermiteCoulomb 0 a 0 (P - Q) = boys 0 (a * dd P Q) := by
  rw [show (0 : Fin 3 → ℕ) = ![0,0,0] by decide, hermiteCoulomb_zero]; /-> ⊢ (-2 * a) ^ 0 * boys 0 (a * ((P - Q).ofLp 0 ^ 2 + (P - Q).ofLp 1 ^ 2 + (P - Q).ofLp 2 ^ 2)) = boys 0 (a * dd P Q) -/ simp [dd]
theorem F0_eq (x) : F0 x = boys 0 x := by
  unfold F0; split_ifs with h; /-> h : x < 123e-14  ⊢ boys 0 x = boys 0 x -/ rfl
  --> h : ¬x < 123e-14  ⊢ erq √x = boys 0 x
  have p : 0 < x := by linarith
  have := softCoulomb_eq_erf 1 (sqrt_pos.2 p).ne'
  --> this : softCoulomb 1 √x = erf (1 * √x) / √x
  rw [one_mul] at this
  --> this : softCoulomb 1 √x = erf √x / √x
  rw [erq, mul_div_assoc, ← this, softCoulomb_eq_boys, sq_sqrt p.le, hpi]; simp; /-> ⊢ √π / 2 * (2 / √π * boys 0 x) = boys 0 x -/ try field_simp
def Co (f g : Space → ℝ) := ∫ x, ∫ y, f x * g y / ‖x - y‖
theorem CoG (h : 0 < a) (k : 0 < b) : Co (G a P) (G b Q) = 2 * π^2 * √π * sC a b (dd P Q) := by
  simp only [Co, G_h, hermiteGauss_repulsion h k, add_zero, hc0, sC, F0_eq, red, sqrt_div pi_pos.le]
  --> ⊢ 2 * π ^ 2 * (√π / √(a + b)) / (a * b) * ((-1) ^ (0 0 + 0 1 + 0 2) * boys 0 (a * b / (a + b) * dd P Q)) = 2 * π ^ 2 * √π * (boys 0 (a * b / (a + b) * dd P Q) / (a * b * √(a + b)))
  simp; /-> ⊢ … * boys 0 (a * b / (a + b) * dd P Q) = … -/ field_simp
theorem Co_sum {f g : ℕ → Space → ℝ} (s t : Finset ℕ) (c d : ℕ → ℝ) (hf : ∀ i, Rapid (f i)) (hg : ∀ i, Rapid (g i)) :
    Co (fun x => ∑ i ∈ s, c i * f i x) (fun x => ∑ i ∈ t, d i * g i x) = ∑ i ∈ s, c i * ∑ j ∈ t, d j * Co (f i) (g j) :=
  repulsion_sum_sum s t c d (fun i _ => hf i) fun i _ => hg i
theorem int_lin {f : ℕ → Space → ℝ} {w : Space → ℝ} (s : Finset ℕ) (c : ℕ → ℝ) (hf : ∀ i, Slow (f i)) (hw : Rapid w) :
    ∫ x, (∑ i ∈ s, c i * f i x) * w x = ∑ i ∈ s, c i * ∫ x, f i x * w x := by
  simp only [sum_mul, mul_assoc]; /-> ⊢ ∫ (x : Space), ∑ x_1 ∈ s, c x_1 * (f x_1 x * w x) = ∑ i ∈ s, c i * ∫ (x : Space), f i x * w x -/ isplit
theorem int_linr {f : ℕ → Space → ℝ} {w : Space → ℝ} (s : Finset ℕ) (c : ℕ → ℝ) (hf : ∀ i, Slow (f i)) (hw : Rapid w) :
    ∫ x, w x * (∑ i ∈ s, c i * f i x) = ∑ i ∈ s, c i * ∫ x, w x * f i x := by
  simpa only [mul_comm (w _)] using int_lin s c hf hw
theorem Tk_lin {f : ℕ → Space → ℝ} {w : Space → ℝ} (s : Finset ℕ) (c : ℕ → ℝ) (hf : ∀ i, Trial (f i)) (hw : Trial w) :
    Tk (fun x => ∑ i ∈ s, c i * f i x) w = ∑ i ∈ s, c i * Tk (f i) w := form₁_sum (by fp) s c (fun i _ => hf i) hw
def Rn (g A : ℕ) := pt (RR g A)
def VV (g A : ℕ) (x : Space) := ∑ p ∈ range 27, vc A p * G (va A p) (Rn g A) x
def Ub (g A : ℕ) (x : Space) := ∑ p ∈ range 16, uc A p * G (ua A p) (Rn g A) x
def phi (g A i : ℕ) (x : Space) := ∑ p ∈ range 22, od A i p * G (ob A i p) (pt (oP g A i p)) x
@[fun_prop] theorem VV_t (g A) : Trial (fun x => VV g A x) := by unfold VV; /-> ⊢ Trial fun x => ∑ p ∈ range 27, vc A p * G (va A p) (Rn g A) x -/ fp
@[fun_prop] theorem Ub_t (g A) : Trial (fun x => Ub g A x) := by unfold Ub; /-> ⊢ Trial fun x => ∑ p ∈ range 16, uc A p * G (ua A p) (Rn g A) x -/ fp
@[fun_prop] theorem phi_t (g A i) : Trial (fun x => phi g A i x) := by unfold phi; /-> ⊢ Trial fun x => ∑ p ∈ range 22, od A i p * G (ob A i p) (pt (oP g A i p)) x -/ fp

def Enc (θ : ℝ) (f : ℕ → ℝ → ℝ) (x : ℝ) := ∀ σ, (1-θ) * f 0 σ + θ * f 1 σ ≤ σ * x
theorem Enc.add {θ f g x y} (h : Enc θ f x) (k : Enc θ g y) : Enc θ (fun e s => f e s + g e s) (x+y) :=
  fun σ => by linarith [h σ, k σ]
theorem Enc.sum {θ} {f : ℕ → ℕ → ℝ → ℝ} {x : ℕ → ℝ} {t : Finset ℕ} (h : ∀ i, Enc θ (f i) (x i)) :
    Enc θ (fun e s => ∑ i ∈ t, f i e s) (∑ i ∈ t, x i) := fun σ => by
  --> ⊢ (1 - θ) * (fun e s => ∑ i ∈ t, f i e s) 0 σ + θ * (fun e s => ∑ i ∈ t, f i e s) 1 σ ≤ σ * ∑ i ∈ t, x i
  simp only [mul_sum, ← sum_add_distrib]; /-> ⊢ ∑ x ∈ t, ((1 - θ) * f x 0 σ + θ * f x 1 σ) ≤ ∑ i ∈ t, σ * x i -/ exact sum_le_sum fun i _ => h i σ
structure At (y i : ℕ) (θ s : ℝ) : Prop where
  lt : i < ng y + 1
  t0 : 0 ≤ θ
  t1 : θ ≤ 1
  ge : sg y i ≤ s
  eq : i < ng y → s ≤ sg y (i+1) ∧ s = sg y i + θ * (sg y (i+1) - sg y i)
theorem At.ex {y s} (h : sg y 0 ≤ s) : ∃ i θ, At y i θ s := by
  have : ∀ n, ∃ i < n+1, sg y i ≤ s ∧ (i < n → s < sg y (i+1)) := by
    intro n; induction n with
    --> ⊢ ∃ i < 0 + 1, sg y i ≤ s ∧ (i < 0 → s < sg y (i + 1))
    | zero => exact ⟨0, by simp, h, by simp⟩
    | succ n ih =>
      --> n : ℕ;  ih : ∃ i < n + 1, sg y i ≤ s ∧ (i < n → s < sg y (i + 1))
      --> ⊢ ∃ i < n + 1 + 1, sg y i ≤ s ∧ (i < n + 1 → s < sg y (i + 1))
      obtain ⟨i, a, b, c⟩ := ih
      --> i : ℕ;  a : i < n + 1;  b : sg y i ≤ s;  c : i < n → s < sg y (i + 1)
      by_cases k : sg y (n+1) ≤ s
      --> k : sg y (n + 1) ≤ s
      · exact ⟨n+1, by simp, k, by simp⟩
      --> k : ¬sg y (n + 1) ≤ s
      · exact ⟨i, by omega, b, by grind⟩
  obtain ⟨i, a, b, c⟩ := this (ng y)
  --> i : ℕ;  a : i < ng y + 1;  b : sg y i ≤ s;  c : i < ng y → s < sg y (i + 1)
  by_cases k : i < ng y
  --> k : i < ng y
  · have c := c k
    --> c : s < sg y (i + 1)
    have p : 0 < sg y (i+1) - sg y i := by linarith
    exact ⟨i, (s - sg y i) / (sg y (i+1) - sg y i), a, div_nonneg (by linarith) p.le, (div_le_one p).2 (by linarith), b, fun _ => ⟨c.le, by field_simp; /-> ⊢ s = sg y i + (s - sg y i) -/ ring⟩⟩
  --> k : ¬i < ng y
  · exact ⟨i, 0, a, le_rfl, zero_le_one, b, fun h => (k h).elim⟩
theorem At.bd {y i θ s f x} (h : At y i θ s) (k : Enc θ f x) :
    min (f 0 1) (f 1 1) ≤ x ∧ x ≤ -min (f 0 (-1)) (f 1 (-1)) := by
  have (σ : ℝ) : min (f 0 σ) (f 1 σ) ≤ σ * x := by
    nlinarith [k σ, h.t0, h.t1, min_le_left (f 0 σ) (f 1 σ), min_le_right (f 0 σ) (f 1 σ)]
  constructor <;> linarith [this 1, this (-1)]
theorem At.tm {y i θ s c a} (h : At y i θ s) (p : 0 ≤ a) : Enc θ (fun e σ => Numerics.tm y i e σ c a) (c * exp (-a * s)) := by
  intro σ
  --> σ : ℝ  ⊢ (1 - θ) * … 0 σ + θ * (fun e σ => Numerics.tm y i e σ c a) 1 σ ≤ σ * (c * rexp (-a * s))
  simp only [Numerics.tm, ← mul_assoc σ]; generalize σ * c = c
  --> ⊢ (((1 - θ) * if i < ng y then rexp (-a * sg y i) * if True then c else tay c (a * (sg y (i + 1) - sg y i)) else if a = 0 then c else -|c| * rexp (-a * sg y i)) + θ * if i < ng y then rexp (-a * sg y i) * if 1 = 0 then c else tay c (a * (sg y (i + 1) - sg y i)) else if a = 0 then c else -|c| * rexp (-a * sg y i)) ≤ c * rexp (-a * s)
  have := h.t0; have := h.t1; have := h.ge
  --> this✝¹ : 0 ≤ θ;  this✝ : θ ≤ 1;  this : sg y i ≤ s
  by_cases k : i < ng y
  --> k : i < ng y
  · obtain ⟨l, e⟩ := h.eq k
    --> l : s ≤ sg y (i + 1);  e : s = sg y i + θ * (sg y (i + 1) - sg y i)
    have u0 : 0 ≤ a * (sg y (i+1) - sg y i) := mul_nonneg p (by linarith)
    rw [show -a * s = -a * sg y i + -(θ * (a * (sg y (i+1) - sg y i))) by linear_combination -a * e, exp_add]
    --> ⊢ … ≤ c * (rexp (-a * sg y i) * rexp (-(θ * (a * (sg y (i + 1) - sg y i)))))
    simp only [k, if_true, one_ne_zero, if_false, tay]
    --> ⊢ (1 - θ) * (rexp (-a * sg y i) * c) + θ * (rexp (-a * sg y i) * (c * (1 - a * (sg y (i + 1) - sg y i)) - |c| * (a * (sg y (i + 1) - sg y i) * (a * (sg y (i + 1) - sg y i))) / 2)) ≤ …
    generalize a * (sg y (i+1) - sg y i) = u at *
    --> u : ℝ;  u0 : 0 ≤ u
    --> ⊢ (1 - θ) * (rexp (-a * sg y i) * c) + θ * (rexp (-a * sg y i) * (c * (1 - u) - |c| * (u * u) / 2)) ≤ c * (rexp (-a * sg y i) * rexp (-(θ * u)))
    have v0 : 0 ≤ θ * u := by positivity
    have A := add_one_le_exp (-(θ*u))
    --> A : -(θ * u) + 1 ≤ rexp (-(θ * u))
    have B : exp (-(θ*u)) ≤ 1 - θ*u + (θ*u)^2/2 := by
      generalize θ*u = v at *
      --> v : ℝ;  v0 : 0 ≤ v;  A : -v + 1 ≤ rexp (-v)  ⊢ rexp (-v) ≤ 1 - v + v ^ 2 / 2
      rw [exp_neg, inv_le_iff_one_le_mul₀ (exp_pos _)]
      --> ⊢ 1 ≤ (1 - v + v ^ 2 / 2) * rexp v
      have q : 0 ≤ 1 - v + v^2/2 := by nlinarith [sq_nonneg (v-1)]
      nlinarith [mul_le_mul_of_nonneg_left (quadratic_le_exp_of_nonneg v0) q, sq_nonneg (v^2)]
    have C : (1-θ)*c + θ*(c*(1-u) - |c| *(u*u)/2) ≤ c * exp (-(θ*u)) := by
      linarith [mul_nonneg (sub_nonneg.2 (neg_abs_le c)) (sub_nonneg.2 A), mul_nonneg (abs_nonneg c) (sub_nonneg.2 B),
        mul_nonneg (show 0 ≤ |c| *θ*u^2 by positivity) (sub_nonneg.2 h.t1)]
    linarith [mul_le_mul_of_nonneg_left C (exp_pos (-a * sg y i)).le]
  --> k : ¬i < ng y
  · simp only [k, if_false]; split_ifs with z
    --> z : a = 0  ⊢ (1 - θ) * c + θ * c ≤ c * rexp (-a * s)
    · simp [z]; /-> ⊢ (1 - θ) * c + θ * c ≤ c -/ linarith
    --> z : ¬a = 0
    --> ⊢ (1 - θ) * (-|c| * rexp (-a * sg y i)) + θ * (-|c| * rexp (-a * sg y i)) ≤ c * rexp (-a * s)
    · have : exp (-a*s) ≤ exp (-a * sg y i) := exp_le_exp.2 (by nlinarith)
      nlinarith [neg_abs_le c, abs_nonneg c, exp_pos (-a*s)]
end W
end
end

-- Module Rad
def Rad.Facts : Prop :=
  (∀ «y» : ℕ, «y» < (7 : ℕ) → (((Numerics.«sg» «y» (0 : ℕ)) = (0 : ℝ)) ∧ (∀ «i» : ℕ, «i» < (Numerics.«ng» «y») → ((Numerics.«sg» «y» «i») < (Numerics.«sg» «y» («i» + (1 : ℕ))))))) ∧
  (∀ «j» : ℕ, «j» < (13 : ℕ) → (((0 : ℝ) ≤ (Numerics.«sig» «j»)) ∧ ((Numerics.«sig» «j») ≤ … (the rest restates the numerics in Lean)
section
noncomputable section
namespace W
open QM Real Finset Numerics
theorem sg_nn (F : Rad.Facts) {y i} (hy : y < 7) (h : i ≤ ng y) : 0 ≤ sg y i := by
  induction i with
  --> h : 0 ≤ ng y  ⊢ 0 ≤ sg y 0
  | zero => exact (F.1 y hy).1.ge
  --> ih : i ≤ ng y → 0 ≤ sg y i;  h : i + 1 ≤ ng y  ⊢ 0 ≤ sg y (i + 1)
  | succ i ih => exact (ih (by omega)).trans ((F.1 y hy).2 i h).le
theorem xexp {a : ℝ} (h : 0 < a) (s : ℝ) : s * exp (-a*s) ≤ 1/a := by
  rw [neg_mul, exp_neg, ← div_eq_mul_inv, div_le_div_iff₀ (exp_pos _) h]; linarith [add_one_le_exp (a*s)]
theorem loc (F : Rad.Facts) (y) (hy : y < 7) (r : ℝ) : ∃ i θ, At y i θ (r^2) := At.ex (by rw [(F.1 y hy).1]; /-> ⊢ 0 ≤ r ^ 2 -/ positivity)
def fn (g A f j : ℕ) (z : Space) := ∑ p ∈ range 20, co A f j p * G (bb A p) (Rn g A) z
@[fun_prop] theorem fn_s (g A f j) : Slow fun z => fn g A f j z := by unfold fn; /-> ⊢ Slow fun z => ∑ p ∈ range 20, co A f j p * G (bb A p) (Rn g A) z -/ fp
def sm (g A j : ℕ) (z : Space) := ∑ p ∈ range 20, co A 4 j p * ov (bb A p + 2 * tt (28+j)) * G (red (bb A p) (2*tt (28+j))) (Rn g A) z
theorem fn_e {g A i θ z} (t : At 4 i θ (‖z - Rn g A‖^2)) (f j) : Enc θ (eco A f j i) (fn g A f j z) := Enc.sum fun p => t.tm (by ps)
structure Ok (g A j : ℕ) (z : Space) : Prop where
  om : 0 ≤ fn g A 0 j z
  et : 0 ≤ fn g A 2 j z
  d0 : 0 ≤ fn g A 3 j z
  d1 : 0 ≤ fn g A 4 j z
  pay : fn g A 3 j z + 2.8285 / ov (4*tt (28+j)) * sm g A j z ≤ fn g A 1 j z
  u0 : fn g A 0 j z ≤ sig j * env A ‖z - Rn g A‖ + 0.0004
  u2 : fn g A 2 j z ≤ (0.99641 - sig j)/2 * env A ‖z - Rn g A‖ + 0.000398
  u1 : fn g A 0 j z + fn g A 1 j z ≤ 0.9988 * env A ‖z - Rn g A‖ + 0.0004
theorem ok (F : Rad.Facts) (g) {A j} (hA : A < 3) (hj : j < 13) (z) : Ok g A j z := by
  obtain ⟨i, θ, t⟩ := loc F 4 (by simp) ‖z - Rn g A‖
  --> i : ℕ;  θ : ℝ;  t : At 4 i θ (‖z - Rn g A‖ ^ 2)
  obtain ⟨s0, s1⟩ := F.2.1 j hj
  --> s0 : 0 ≤ sig j;  s1 : sig j ≤ 0.99641
  obtain ⟨h0, h2, h3, h4, hp, u0, u2, u1⟩ := F.2.2.1 A hA i t.lt j hj
  --> h0 : 0 ≤ min (eco A 0 j i 0 1) (eco A 0 j i 1 1);  h2 : 0 ≤ min (eco A 2 j i 0 1) (eco A 2 j i 1 1)
  --> h3 : 0 ≤ min (eco A 3 j i 0 1) (eco A 3 j i 1 1);  h4 : 0 ≤ min (eco A 4 j i 0 1) (eco A 4 j i 1 1)
  --> hp : 0 ≤ min (epay A j i 0 1) (epay A j i 1 1)
  --> u0 : -min (eco A 0 j i 0 (-1)) (eco A 0 j i 1 (-1)) ≤ sig j * envl A i + 4e-4
  --> u2 : -min (eco A 2 j i 0 (-1)) (eco A 2 j i 1 (-1)) ≤ (0.99641 - sig j) / 2 * envl A i + 398e-6
  --> u1 : -min (eon A j i 0 (-1)) (eon A j i 1 (-1)) ≤ 0.9988 * envl A i + 4e-4
  have b (f) := t.bd (fn_e t f j)
  --> b : ∀ (f : ℕ), min (eco A f j i 0 1) (eco A f j i 1 1) ≤ fn g A f j z ∧ fn g A f j z ≤ -min (eco A f j i 0 (-1)) (eco A f j i 1 (-1))
  have e : envl A i ≤ env A ‖z - Rn g A‖ := by
    unfold envl; split_ifs with h
    --> h : i < ng 4  ⊢ env A √(sg 4 (i + 1)) ≤ env A ‖z - Rn g A‖
    · have := le_sqrt_of_sq_le (t.eq h).1
      --> this : ‖z - Rn g A‖ ≤ √(sg 4 (i + 1))
      unfold env; /-> ⊢ max 0 (min 1 (((if A = 0 then 3.5 else if A = 1 then 2.7 else 2.8) - √(sg 4 (i + 1))) / 1.8)) ≤ max 0 (min 1 (((if A = 0 then 3.5 else if A = 1 then 2.7 else 2.8) - ‖z - Rn g A‖) / 1.8)) -/ gcongr
    --> h : ¬i < ng 4  ⊢ 0 ≤ env A ‖z - Rn g A‖
    · exact le_max_left _ _
  refine ⟨h0.trans (b 0).1, h2.trans (b 2).1, h3.trans (b 3).1, h4.trans (b 4).1, ?_, ((b 0).2.trans u0).trans (by gcongr), ((b 2).2.trans u2).trans (by nlinarith only [e, s1]), ?_⟩
  --> ⊢ fn g A 3 j z + 2.8285 / ov (4 * tt (28 + j)) * sm g A j z ≤ fn g A 1 j z
  · have : Enc θ (epay A j i) _ := Enc.sum fun p => (t.tm (c := co A 1 j p - co A 3 j p) (a := bb A p) (by ps)).add (t.tm (c := smc A j p) (a := red (bb A p) (2*tt (28+j))) (by ps))
    --> this : Enc θ (epay A j i) (∑ i ∈ range 20, ((co A 1 j i - co A 3 j i) * rexp (-bb A i * ‖z - Rn g A‖ ^ 2) + smc A j i * rexp (-red (bb A i) (2 * tt (28 + j)) * ‖z - Rn g A‖ ^ 2)))
    refine sub_nonneg.1 ((hp.trans (t.bd this).1).trans_eq ?_)
    --> ⊢ ∑ i ∈ range 20, ((co A 1 j i - co A 3 j i) * rexp (-bb A i * ‖z - Rn g A‖ ^ 2) + smc A j i * rexp (-red (bb A i) (2 * tt (28 + j)) * ‖z - Rn g A‖ ^ 2)) = fn g A 1 j z - (fn g A 3 j z + …)
    simp only [fn, sm, G, mul_sum, ← sum_add_distrib, ← sum_sub_distrib, smc]; sc; /-> x✝ : x✝¹ ∈ range 20  ⊢ (long) -/ ring
  --> ⊢ fn g A 0 j z + fn g A 1 j z ≤ 0.9988 * env A ‖z - Rn g A‖ + 4e-4
  · have : Enc θ (eon A j i) (fn g A 0 j z + fn g A 1 j z) := by
      simp only [fn, ← sum_add_distrib, ← add_mul]; /-> ⊢ Enc θ (eon A j i) (∑ x ∈ range 20, (co A 0 j x + co A 1 j x) * G (bb A x) (Rn g A) z) -/ exact Enc.sum fun p => t.tm (by ps)
    exact ((t.bd this).2.trans u1).trans (by gcongr)
theorem envs (g z) : env 0 ‖z - Rn g 0‖ + env 1 ‖z - Rn g 1‖ + env 2 ‖z - Rn g 2‖ ≤ 1 := by
  have k (A B) (d : ℝ) (h : d^2 ≤ dd (Rn g A) (Rn g B)) : d ≤ ‖z - Rn g A‖ + ‖z - Rn g B‖ := by
    rw [dd_eq] at h
    --> h : d ^ 2 ≤ ‖Rn g A - Rn g B‖ ^ 2
    refine (le_of_sq_le_sq h (norm_nonneg _)).trans ?_
    --> ⊢ ‖Rn g A - Rn g B‖ ≤ ‖z - Rn g A‖ + ‖z - Rn g B‖
    simpa only [dist_eq_norm] using dist_triangle_left (Rn g A) (Rn g B) z
  have a := k 0 1 (if g = 0 then 4.47 else 4.66) (by by_cases h : g = 0 <;> simp [dd, Rn, pt, RR, pick, h] <;> norm_num)
  --> a : (if g = 0 then 4.47 else 4.66) ≤ ‖z - Rn g 0‖ + ‖z - Rn g 1‖
  have b := k 0 2 (if g = 0 then 5.56 else 4.99) (by by_cases h : g = 0 <;> simp [dd, Rn, pt, RR, pick, h] <;> norm_num)
  --> b : (if g = 0 then 5.56 else 4.99) ≤ ‖z - Rn g 0‖ + ‖z - Rn g 2‖
  have c := k 1 2 (if g = 0 then 4.42 else 4.82) (by by_cases h : g = 0 <;> simp [dd, Rn, pt, RR, pick, h] <;> norm_num)
  --> c : (if g = 0 then 4.42 else 4.82) ≤ ‖z - Rn g 1‖ + ‖z - Rn g 2‖
  have m (u v w : ℝ) (_ : u+v ≤ 1) (_ : u+w ≤ 1) (_ : v+w ≤ 1) (_ : u+v+w ≤ 1) : max 0 (min 1 u) + max 0 (min 1 v) + max 0 (min 1 w) ≤ 1 := by
    clear k a b c; simp only [max_def, min_def]; /-> ⊢ (((if 0 ≤ if 1 ≤ u then 1 else u then if 1 ≤ u then 1 else u else 0) + if 0 ≤ if 1 ≤ v then 1 else v then if 1 ≤ v then 1 else v else 0) + if 0 ≤ if 1 ≤ w then 1 else w then if 1 ≤ w then 1 else w else 0) ≤ 1 -/ split_ifs <;> linarith
  apply m <;> norm_num <;> split_ifs at a b c <;> linarith
def orb (A k : ℕ) (s : ℝ) := ∑ p ∈ range 11, oc A k p * exp (-oa A k p * s)
theorem s22 (f : ℕ → ℝ) : ∑ p ∈ range 22, f p = ∑ p ∈ range 11, (f (2*p) + f (2*p+1)) := by
  simp only [sum_range_succ, sum_range_zero]; ring
theorem phi_s (g A i z) (h : i < 2) : phi g A i z = orb A i (‖z-Rn g A‖^2) * exp (-0.1*‖z-Rn g A‖^2) := by
  have e (p) : pt (oP g A i p) = Rn g A := congrArg pt (funext fun d => by simp [oP, show i ≠ d+2 by omega])
  rw [phi, s22, orb, sum_mul]; sc
  --> x✝ : x✝¹ ∈ range 11
  --> ⊢ od A i (2 * x✝¹) * G (ob A i (2 * x✝¹)) (pt (oP g A i (2 * x✝¹))) z + od A i (2 * x✝¹ + 1) * G (ob A i (2 * x✝¹ + 1)) (pt (oP g A i (2 * x✝¹ + 1))) z = oc A i x✝¹ * rexp (-oa A i x✝¹ * ‖z - Rn g A‖ ^ 2) * rexp (-0.1 * ‖z - Rn g A‖ ^ 2)
  simp [e, od, h, ob, h.le, G, mul_assoc, ← exp_add]; left; /-> ⊢ (-0.1 + -oa A i x✝¹) * ‖z - Rn g A‖ ^ 2 = -(oa A i x✝¹ * ‖z - Rn g A‖ ^ 2) + -(0.1 * ‖z - Rn g A‖ ^ 2) -/ ring
theorem phi_p (g A z) (k : Fin 3) : phi g A (k+2) z = orb A 2 (‖z-Rn g A‖^2) * exp (-0.1*‖z-Rn g A‖^2) * (100 * sinh ((z k - Rn g A k)/100)) := by
  have e (p) : exp (0.000025 / ob A (k+2) p) * G (ob A (k+2) p) (pt (oP g A (k+2) p)) z = exp (-ob A (k+2) p * ‖z-Rn g A‖^2) * exp (sgn p * ((z k - Rn g A k)/100)) := by
    have : 0 < ob A (k+2) p := by ps
    simp only [G, ← exp_add, ← dd_eq, dd, pt, oP, Rn]; congr 1
    generalize ob A (k+2) p = a at *
    --> a : ℝ;  this : 0 < a  ⊢ (long)
    obtain h | h : sgn p = 1 ∨ sgn p = -1 := by unfold sgn; /-> ⊢ (if p % 2 = 0 then 1 else -1) = 1 ∨ (if p % 2 = 0 then 1 else -1) = -1 -/ split_ifs <;> simp
    all_goals fin_cases k <;> simp [h] <;> field_simp <;> ring
  rw [phi, s22, orb, sum_mul, sum_mul]; refine sum_congr rfl fun p _ => ?_
  --> p : ℕ;  x✝ : p ∈ range 11
  --> ⊢ od A (↑k + 2) (2 * p) * G (ob A (↑k + 2) (2 * p)) (pt (oP g A (↑k + 2) (2 * p))) z + od A (↑k + 2) (2 * p + 1) * G (ob A (↑k + 2) (2 * p + 1)) (pt (oP g A (↑k + 2) (2 * p + 1))) z = oc A 2 p * rexp (-oa A 2 p * ‖z - Rn g A‖ ^ 2) * rexp (-0.1 * ‖z - Rn g A‖ ^ 2) * …
  simp only [od, show ¬ (k.val+2 < 2) by omega, if_false, mul_assoc, e]
  simp only [ob, show (2*p+1)/2 = p by omega, show 2*p/2 = p by omega, show min (k.val+2) 2 = 2 by omega, show sgn (2*p) = 1 by simp [sgn], show sgn (2*p+1) = -1 by simp [sgn], sinh_eq, neg_add, add_mul, exp_add, one_mul, neg_one_mul]; ring
theorem sinh_b (y : ℝ) : y^2 ≤ sinh y^2 ∧ sinh y^2 ≤ y^2 * exp (y^2) := by
  wlog h : 0 ≤ y
  --> this : ∀ (y : ℝ), 0 ≤ y → y ^ 2 ≤ sinh y ^ 2 ∧ sinh y ^ 2 ≤ y ^ 2 * rexp (y ^ 2);  h : ¬0 ≤ y
  · simpa using this (-y) (by linarith)
  --> h : 0 ≤ y
  refine ⟨pow_le_pow_left₀ h (self_le_sinh_iff.2 h) 2, ?_⟩
  --> ⊢ sinh y ^ 2 ≤ y ^ 2 * rexp (y ^ 2)
  have : sinh y ≤ y * cosh y := by
    refine hasSum_le (fun n => ?_) (hasSum_sinh y) ((hasSum_cosh y).mul_left y)
    --> n : ℕ  ⊢ y ^ (2 * n + 1) / ↑(2 * n + 1).factorial ≤ y * (y ^ (2 * n) / ↑(2 * n).factorial)
    rw [← mul_div_assoc, ← pow_succ']; gcongr; /-> ⊢ 2 * n ≤ 2 * n + 1 -/ omega
  have := pow_le_pow_left₀ (sinh_nonneg_iff.2 h) (this.trans (mul_le_mul_of_nonneg_left (cosh_le_exp_half_sq y) h)) 2
  --> this : sinh y ^ 2 ≤ (y * rexp (y ^ 2 / 2)) ^ 2
  rwa [mul_pow, sq (exp _), ← exp_add, add_halves] at this
theorem dens (g A z) : ∃ u, ‖z-Rn g A‖^2 ≤ u ∧ u ≤ ‖z-Rn g A‖^2 * exp (0.01*‖z-Rn g A‖^2) ∧ ∀ d : ℕ → ℝ,
    ∑ i ∈ range 5, phi g A i z^2 / d (min i 2) = (orb A 0 (‖z-Rn g A‖^2)^2/d 0 + orb A 1 (‖z-Rn g A‖^2)^2/d 1 + orb A 2 (‖z-Rn g A‖^2)^2/d 2 * u) * exp (-0.2*‖z-Rn g A‖^2) := by
  have n : ‖z-Rn g A‖^2 = ∑ k, (z k - Rn g A k)^2 := by simp [EuclideanSpace.norm_sq_eq]
  refine ⟨∑ k, (100 * sinh ((z k - Rn g A k)/100))^2, ?_, ?_, fun d => ?_⟩
  --> ⊢ ‖z - Rn g A‖ ^ 2 ≤ ∑ k, (100 * sinh ((z.ofLp k - (Rn g A).ofLp k) / 100)) ^ 2
  · rw [n]; /-> ⊢ ∑ k, (z.ofLp k - (Rn g A).ofLp k) ^ 2 ≤ ∑ k, (100 * sinh ((z.ofLp k - (Rn g A).ofLp k) / 100)) ^ 2 -/ exact sum_le_sum fun k _ => by linarith [(sinh_b ((z k - Rn g A k)/100)).1]
  --> ⊢ ∑ k, (100 * sinh ((z.ofLp k - (Rn g A).ofLp k) / 100)) ^ 2 ≤ ‖z - Rn g A‖ ^ 2 * rexp (1e-2 * ‖z - Rn g A‖ ^ 2)
  · nth_rw 1 [n]; rw [sum_mul]; refine sum_le_sum fun k _ => ?_
    --> k : Fin 3;  x✝ : k ∈ univ  ⊢ … ≤ (z.ofLp k - (Rn g A).ofLp k) ^ 2 * rexp (1e-2 * ‖z - Rn g A‖ ^ 2)
    have : (z k - Rn g A k)^2 ≤ ‖z-Rn g A‖^2 := n ▸ single_le_sum (f := fun k => (z k - Rn g A k)^2) (fun _ _ => sq_nonneg _) (mem_univ k)
    generalize z k - Rn g A k = y at *
    --> y : ℝ;  this : y ^ 2 ≤ ‖z - Rn g A‖ ^ 2
    --> ⊢ (100 * sinh (y / 100)) ^ 2 ≤ y ^ 2 * rexp (1e-2 * ‖z - Rn g A‖ ^ 2)
    have : exp ((y/100)^2) ≤ exp (0.01*‖z-Rn g A‖^2) := exp_le_exp.2 (by linarith [sq_nonneg y])
    linarith [(sinh_b (y/100)).2, mul_le_mul_of_nonneg_left this (sq_nonneg y)]
  --> d : ℕ → ℝ
  --> ⊢ … = (… + … * ∑ k, (100 * sinh ((z.ofLp k - (Rn g A).ofLp k) / 100)) ^ 2) * rexp (-0.2 * ‖z - Rn g A‖ ^ 2)
  · have a : phi g A 2 z = _ := phi_p g A z 0
    --> a : phi g A 2 z = orb A 2 (‖z - Rn g A‖ ^ 2) * rexp (-0.1 * ‖z - Rn g A‖ ^ 2) * (100 * sinh ((z.ofLp 0 - (Rn g A).ofLp 0) / 100))
    have b : phi g A 3 z = _ := phi_p g A z 1
    --> b : phi g A 3 z = orb A 2 (‖z - Rn g A‖ ^ 2) * rexp (-0.1 * ‖z - Rn g A‖ ^ 2) * (100 * sinh ((z.ofLp 1 - (Rn g A).ofLp 1) / 100))
    have c : phi g A 4 z = _ := phi_p g A z 2
    --> c : phi g A 4 z = orb A 2 (‖z - Rn g A‖ ^ 2) * rexp (-0.1 * ‖z - Rn g A‖ ^ 2) * (100 * sinh ((z.ofLp 2 - (Rn g A).ofLp 2) / 100))
    have e (s : ℝ) : exp (-0.2*s) = exp (-0.1*s)^2 := by rw [sq, ← exp_add]; /-> ⊢ rexp (-0.2 * s) = rexp (-0.1 * s + -0.1 * s) -/ ring_nf
    simp only [sum_range_succ, sum_range_zero, a, b, c, phi_s g A 0 z (by simp), phi_s g A 1 z (by simp), e, Fin.sum_univ_three]
    norm_num; ring
def Rf (g A : ℕ) (z : Space) := ∑ i ∈ range 5, phi g A i z^2 / De A (min i 2)
def Df (g A j : ℕ) (z : Space) := nn (28+j)/2 * fn g A 4 j z + if j = 0 then 0 else nn (28+(j-1))/2 * fn g A 3 (j-1) z
theorem Rf_nn (g A z) : 0 ≤ Rf g A z := by unfold Rf; /-> ⊢ 0 ≤ ∑ i ∈ range 5, phi g A i z ^ 2 / De A (min i 2) -/ ps
theorem ok2 (F : Rad.Facts) (g) {A} (hA : A < 3) (z) : fn g A 5 0 z ≤ ∑ i ∈ range 5, phi g A i z^2 ∧ (∀ j < 13, 0 < Df g A j z) ∧
    1.01 * Rf g A z * ∑ j ∈ range 13, (cc (28+j) * fn g A 2 j z)^2 / Df g A j z ≤ 1 := by
  obtain ⟨i, θ, t⟩ := loc F 4 (by simp) ‖z - Rn g A‖
  --> i : ℕ;  θ : ℝ;  t : At 4 i θ (‖z - Rn g A‖ ^ 2)
  obtain ⟨h1, h2, h3⟩ := F.2.2.2.1 A hA i t.lt
  --> h1 : -min (eco A 5 0 i 0 (-1)) (eco A 5 0 i 1 (-1)) ≤ rlo A i;  h2 : ∀ j < 13, 0 < Dlo A j i
  --> h3 : 1.01 * Rhi A i * ∑ j ∈ range 13, (cc (28 + j) * -min (eco A 2 j i 0 (-1)) (eco A 2 j i 1 (-1))) ^ 2 / Dlo A j i ≤ 1
  have b (f j) := t.bd (fn_e t f j)
  --> b : ∀ (f j : ℕ), min (eco A f j i 0 1) (eco A f j i 1 1) ≤ fn g A f j z ∧ fn g A f j z ≤ -min (eco A f j i 0 (-1)) (eco A f j i 1 (-1))
  obtain ⟨u, u1, u2, e⟩ := dens g A z
  --> u : ℝ;  u1 : ‖z - Rn g A‖ ^ 2 ≤ u;  u2 : u ≤ ‖z - Rn g A‖ ^ 2 * rexp (1e-2 * ‖z - Rn g A‖ ^ 2)
  --> e : ∀ (d : ℕ → ℝ), ∑ i ∈ range 5, phi g A i z ^ 2 / d (min i 2) = (orb A 0 (‖z - Rn g A‖ ^ 2) ^ 2 / d 0 + orb A 1 (‖z - Rn g A‖ ^ 2) ^ 2 / d 1 + orb A 2 (‖z - Rn g A‖ ^ 2) ^ 2 / d 2 * u) * rexp (-0.2 * ‖z - Rn g A‖ ^ 2)
  generalize ‖z - Rn g A‖^2 = s at t u1 u2 e
  --> s : ℝ;  t : At 4 i θ s;  u1 : s ≤ u;  u2 : u ≤ s * rexp (1e-2 * s)
  --> e : ∀ (d : ℕ → ℝ), … = (orb A 0 s ^ 2 / d 0 + orb A 1 s ^ 2 / d 1 + orb A 2 s ^ 2 / d 2 * u) * rexp (-0.2 * s)
  have s0 := sg_nn F (y := 4) (by simp) (Nat.le_of_lt_succ t.lt)
  --> s0 : 0 ≤ sg 4 i
  have s1 := t.ge
  --> s1 : sg 4 i ≤ s
  have u0 : 0 ≤ u := by linarith
  have o (k) : flo A k i ≤ orb A k s^2 ∧ orb A k s^2 ≤ fhi A k i := by
    obtain ⟨p, q⟩ := t.bd (f := eorb A k i) (x := orb A k s) (Enc.sum fun p => t.tm (by ps))
    --> p : min (eorb A k i 0 1) (eorb A k i 1 1) ≤ orb A k s
    --> q : orb A k s ≤ -min (eorb A k i 0 (-1)) (eorb A k i 1 (-1))
    rw [← sq_abs]
    --> ⊢ flo A k i ≤ |orb A k s| ^ 2 ∧ |orb A k s| ^ 2 ≤ fhi A k i
    exact ⟨pow_le_pow_left₀ (le_max_left _ _) (max_le (abs_nonneg _) (max_le ((neg_le_neg q).trans (neg_le_abs _)) (p.trans (le_abs_self _)))) 2, pow_le_pow_left₀ (abs_nonneg _) (max_le_max q (neg_le_neg p)) 2⟩
  have D (j) : Dlo A j i ≤ Df g A j z := by
    refine add_le_add (mul_le_mul_of_nonneg_left (b 4 j).1 (by ps)) ?_
    --> ⊢ (if j = 0 then 0 else nn (28 + (j - 1)) / 2 * min (eco A 3 (j - 1) i 0 1) (eco A 3 (j - 1) i 1 1)) ≤ if j = 0 then 0 else nn (28 + (j - 1)) / 2 * fn g A 3 (j - 1) z
    split_ifs; rfl; /-> h✝ : ¬j = 0  ⊢ nn (28 + (j - 1)) / 2 * min (eco A 3 (j - 1) i 0 1) (eco A 3 (j - 1) i 1 1) ≤ nn (28 + (j - 1)) / 2 * fn g A 3 (j - 1) z -/ exact mul_le_mul_of_nonneg_left (b 3 _).1 (by ps)
  have Dp (j) (h : j < 13) := (h2 j h).trans_le (D j)
  --> Dp : ∀ j < 13, 0 < Df g A j z
  refine ⟨((b 5 0).2.trans h1).trans ?_, Dp, le_trans ?_ h3⟩
  --> ⊢ rlo A i ≤ ∑ i ∈ range 5, phi g A i z ^ 2
  · unfold rlo; split_ifs with h
    swap; /-> h : ¬i < ng 4  ⊢ 0 ≤ ∑ i ∈ range 5, phi g A i z ^ 2 -/ positivity
    --> h : i < ng 4
    --> ⊢ (flo A 0 i + flo A 1 i + flo A 2 i * sg 4 i) * rexp (-0.2 * sg 4 (i + 1)) ≤ ∑ i ∈ range 5, phi g A i z ^ 2
    have := e fun _ => 1
    --> this : ∑ i ∈ range 5, phi g A i z ^ 2 / 1 = (orb A 0 s ^ 2 / 1 + orb A 1 s ^ 2 / 1 + orb A 2 s ^ 2 / 1 * u) * rexp (-0.2 * s)
    simp only [div_one] at this; rw [this]
    --> this : ∑ x ∈ range 5, phi g A x z ^ 2 = (orb A 0 s ^ 2 + orb A 1 s ^ 2 + orb A 2 s ^ 2 * u) * rexp (-0.2 * s)
    --> ⊢ … ≤ (orb A 0 s ^ 2 + orb A 1 s ^ 2 + orb A 2 s ^ 2 * u) * rexp (-0.2 * s)
    exact mul_le_mul (add_le_add (add_le_add (o 0).1 (o 1).1) (mul_le_mul (o 2).1 (by linarith) s0 (sq_nonneg _))) (exp_le_exp.2 (by linarith [(t.eq h).1])) (by positivity) (by positivity)
  --> ⊢ … ≤ 1.01 * Rhi A i * ∑ j ∈ range 13, (cc (28 + j) * -min (eco A 2 j i 0 (-1)) (eco A 2 j i 1 (-1))) ^ 2 / Dlo A j i
  have R : Rf g A z ≤ Rhi A i := by
    have q (k) : orb A k s^2 / De A k ≤ fhi A k i / De A k := div_le_div_of_nonneg_right (o k).2 (by ps)
    have q0 (k) : 0 ≤ fhi A k i / De A k := le_trans (by ps) (q k)
    rw [Rf, e, Rhi, add_mul, mul_assoc]
    --> ⊢ (orb A 0 s ^ 2 / De A 0 + orb A 1 s ^ 2 / De A 1) * rexp (-0.2 * s) + orb A 2 s ^ 2 / De A 2 * (u * rexp (-0.2 * s)) ≤ (fhi A 0 i / De A 0 + fhi A 1 i / De A 1) * rexp (-0.2 * sg 4 i) + fhi A 2 i / De A 2 * if i < ng 4 then sg 4 (i + 1) * rexp (-0.19 * sg 4 i) else 6
    refine add_le_add (mul_le_mul (add_le_add (q 0) (q 1)) (exp_le_exp.2 (by linarith)) (by positivity) (add_nonneg (q0 0) (q0 1))) (mul_le_mul (q 2) ?_ (by positivity) (q0 2))
    --> ⊢ u * rexp (-0.2 * s) ≤ if i < ng 4 then sg 4 (i + 1) * rexp (-0.19 * sg 4 i) else 6
    refine (mul_le_mul_of_nonneg_right u2 (by positivity)).trans ?_
    --> ⊢ s * rexp (1e-2 * s) * rexp (-0.2 * s) ≤ if i < ng 4 then sg 4 (i + 1) * rexp (-0.19 * sg 4 i) else 6
    rw [mul_assoc, ← exp_add, show 0.01*s + -0.2*s = -0.19*s by ring]
    --> ⊢ s * rexp (-0.19 * s) ≤ if i < ng 4 then sg 4 (i + 1) * rexp (-0.19 * sg 4 i) else 6
    split_ifs with h
    --> h : i < ng 4  ⊢ s * rexp (-0.19 * s) ≤ sg 4 (i + 1) * rexp (-0.19 * sg 4 i)
    · exact mul_le_mul (t.eq h).1 (exp_le_exp.2 (by linarith)) (by positivity) (by linarith [(t.eq h).1])
    --> h : ¬i < ng 4  ⊢ s * rexp (-0.19 * s) ≤ 6
    · exact (xexp (by norm_num) s).trans (by norm_num)
  refine mul_le_mul (by linarith) (sum_le_sum fun j h => ?_) (sum_nonneg fun j h => div_nonneg (sq_nonneg _) (Dp j (mem_range.1 h)).le) (by linarith [Rf_nn g A z])
  --> j : ℕ;  h : j ∈ range 13
  --> ⊢ (cc (28 + j) * fn g A 2 j z) ^ 2 / Df g A j z ≤ (cc (28 + j) * -min (eco A 2 j i 0 (-1)) (eco A 2 j i 1 (-1))) ^ 2 / Dlo A j i
  have h := mem_range.1 h
  --> h : j < 13
  exact div_le_div₀ (sq_nonneg _) (pow_le_pow_left₀ (mul_nonneg (cc_pos _).le (ok F g hA h z).et) (mul_le_mul_of_nonneg_left (b 2 j).2 (cc_pos _).le) 2) (h2 j h) (D j)
def mf (g A : ℕ) (t : ℝ) (z : Space) := ∑ q ∈ range 11, mc A q t * G (red (qq A q) t) (Rn g A) z
theorem ok3 (F : Rad.Facts) (g) {A} (hA : A < 3) (z) : (∑ j ∈ range 13, cc (28+j) * fn g A 2 j z * mf g A (tt (28+j)) z - Ub g A z)^2 ≤ (eU A + 0.003)^2 := by
  obtain ⟨i, θ, t⟩ := loc F 6 (by simp) ‖z - Rn g A‖
  --> i : ℕ;  θ : ℝ;  t : At 6 i θ (‖z - Rn g A‖ ^ 2)
  obtain ⟨h1, h2⟩ := F.2.2.2.2.1 A hA i t.lt
  --> h1 : -(eU A + 3e-3) ≤ min (eUU A i 0 1) (eUU A i 1 1)
  --> h2 : -min (eUU A i 0 (-1)) (eUU A i 1 (-1)) ≤ eU A + 3e-3
  have : Enc θ (eUU A i) (∑ j ∈ range 13, ∑ p ∈ range 20, ∑ q ∈ range 11, Uc A j p q * G (Ua A j p q) (Rn g A) z + ∑ p ∈ range 16, -uc A p * G (ua A p) (Rn g A) z) :=
    Enc.add (Enc.sum fun j => Enc.sum fun p => Enc.sum fun q => t.tm (by ps)) (Enc.sum fun p => t.tm (by ps))
  refine le_trans (le_of_eq ?_) (sq_le_sq' (h1.trans (t.bd this).1) ((t.bd this).2.trans h2))
  --> ⊢ … = (∑ j ∈ range 13, ∑ p ∈ range 20, ∑ q ∈ range 11, Uc A j p q * G (Ua A j p q) (Rn g A) z + ∑ p ∈ range 16, -uc A p * G (ua A p) (Rn g A) z) ^ 2
  simp only [neg_mul, sum_neg_distrib, ← sub_eq_add_neg, Ub]
  --> ⊢ (… - ∑ p ∈ range 16, uc A p * G (ua A p) (Rn g A) z) ^ 2 = (… - ∑ x ∈ range 16, uc A x * G (ua A x) (Rn g A) z) ^ 2
  congr 2; sc; rw [mul_assoc, fn, mf, sum_mul_sum]; simp only [mul_sum, Uc, Ua, G_add]; sc; sc; /-> x✝⁴ : x✝⁵ ∈ range 13;  x✝² : x✝³ ∈ range 20;  x✝ : x✝¹ ∈ range 11  ⊢ cc (28 + x✝⁵) * (co A 2 x✝⁵ x✝³ * G (bb A x✝³) (Rn g A) z * (mc A x✝¹ (tt (28 + x✝⁵)) * G (red (qq A x✝¹) (tt (28 + x✝⁵))) (Rn g A) z)) = cc (28 + x✝⁵) * co A 2 x✝⁵ x✝³ * mc A x✝¹ (tt (28 + x✝⁵)) * (G (bb A x✝³) (Rn g A) z * G (red (qq A x✝¹) (tt (28 + x✝⁵))) (Rn g A) z) -/ ring
end W
end
end

-- Module Ons
section
noncomputable section
namespace W
open QM Real Finset Numerics
variable {I J : Finset (Fin 21)} {x : Config 21} {t : ℝ} {g A j : ℕ}
def Ph (t : ℝ) (I : Finset (Fin 21)) (x : Config 21) (z : Space) := ∑ i ∈ I, G t (x i) z
@[fun_prop] theorem Ph_t (h : 0 < t) : Trial fun z => Ph t I x z := by unfold Ph; /-> ⊢ Trial fun z => ∑ i ∈ I, G t (x i) z -/ fp
@[fun_prop] theorem mf_t (h : 0 < t) : Trial fun z => mf g A t z := by unfold mf; /-> ⊢ Trial fun z => ∑ q ∈ range 11, mc A q t * G (red (qq A q) t) (Rn g A) z -/ fp
def PP (j : ℕ) (I J : Finset (Fin 21)) (x : Config 21) := ∑ i ∈ I, ∑ k ∈ J.erase i, cc j * G (tt j) (x i) (x k)
theorem PP_nn : 0 ≤ PP j I J x := by unfold PP G; /-> ⊢ 0 ≤ ∑ i ∈ I, ∑ k ∈ J.erase i, cc j * rexp (-tt j * ‖x k - x i‖ ^ 2) -/ ps
theorem pairb {w : Space → ℝ} {b : ℝ} (hw : Slow w) (h : ∀ z, w z ≤ b) (j I J x) :
    nn j * ∫ z, w z * ∑ i ∈ I, ∑ k ∈ J.erase i, G (2*tt j) (x i) z * G (2*tt j) (x k) z ≤ b * PP j I J x := by
  have tp := tt_pos j
  --> tp : 0 < tt j
  simp only [mul_sum]; isplit; simp only [PP, mul_sum]
  --> ⊢ ∑ x_1 ∈ I, ∑ i ∈ J.erase x_1, nn j * ∫ (a : Space), w a * (G (2 * tt j) (x x_1) a * G (2 * tt j) (x i) a) ≤ ∑ x_1 ∈ I, ∑ i ∈ J.erase x_1, b * (cc j * G (tt j) (x x_1) (x i))
  refine sum_le_sum fun i _ => sum_le_sum fun k _ => ?_
  --> i : Fin 21;  x✝¹ : i ∈ I;  k : Fin 21;  x✝ : k ∈ J.erase i
  --> ⊢ nn j * ∫ (a : Space), w a * (G (2 * tt j) (x i) a * G (2 * tt j) (x k) a) ≤ b * (cc j * G (tt j) (x i) (x k))
  refine (mul_le_mul_of_nonneg_left (integral_mono (g := fun z => b * (G (2*tt j) (x i) z * G (2*tt j) (x k) z)) (by have h1 := G_rapid (P := x i) (show 0 < 2*tt j by ps); have h2 := G_slow (P := x k) (show 0 ≤ 2*tt j by ps); simpa only [mul_comm (w _)] using ((h1.mul_slow h2).mul_slow hw).integrable) (by fp) fun z => mul_le_mul_of_nonneg_right (h z) (mul_pos G_pos G_pos).le) (nn_pos j).le).trans_eq ?_
  --> ⊢ nn j * ∫ (x_1 : Space), b * (G (2 * tt j) (x i) x_1 * G (2 * tt j) (x k) x_1) = b * (cc j * G (tt j) (x i) (x k))
  have : 0 < ov (4*tt j) := by ps
  rw [integral_const_mul, conv (by ps) (by ps), show red (2*tt j) (2*tt j) = tt j by unfold red; field, show 2*tt j+2*tt j = 4*tt j by ring, nn]; /-> ⊢ cc j / ov (4 * tt j) * (b * (ov (4 * tt j) * G (tt j) (x i) (x k))) = b * (cc j * G (tt j) (x i) (x k)) -/ field_simp
def Bq (j : ℕ) (I J : Finset (Fin 21)) (x : Config 21) (ω ν : Space → ℝ) := nn j * ∫ z, ((ω z + ν z) * (Ph (2*tt j) I x z^2 - Ph (4*tt j) I x z)/2 + (ω z + ν z) * (Ph (2*tt j) J x z^2 - Ph (4*tt j) J x z)/2 + ω z * (Ph (2*tt j) I x z * Ph (2*tt j) J x z))
theorem Bq_le {ω ν : Space → ℝ} {b : ℝ} (d : Disjoint I J) (h1 : Slow ω) (h2 : Slow ν) (h : ∀ z, ω z ≤ b) (k : ∀ z, ω z + ν z ≤ 1) :
    Bq j I J x ω ν ≤ PP j I I x/2 + PP j J J x/2 + b * PP j I J x := by
  have tp := tt_pos j
  --> tp : 0 < tt j
  have e (I : Finset (Fin 21)) (z) : ∑ i ∈ I, ∑ k ∈ I.erase i, G (2*tt j) (x i) z * G (2*tt j) (x k) z = Ph (2*tt j) I x z^2 - Ph (4*tt j) I x z := by
    rw [Ph, Ph, sq, sum_mul_sum, ← sum_sub_distrib]
    --> ⊢ … = ∑ x_1 ∈ I, (∑ j_1 ∈ I, G (2 * tt j) (x x_1) z * G (2 * tt j) (x j_1) z - G (4 * tt j) (x x_1) z)
    exact sum_congr rfl fun i h => by rw [sum_erase_eq_sub h, ← G_add]; congr 2; /-> i : Fin 21;  h : i ∈ I  ⊢ 2 * tt j + 2 * tt j = 4 * tt j -/ ring
  have f (z) : ∑ i ∈ I, ∑ k ∈ J.erase i, G (2*tt j) (x i) z * G (2*tt j) (x k) z = Ph (2*tt j) I x z * Ph (2*tt j) J x z := by
    rw [Ph, Ph, sum_mul_sum]; /-> ⊢ … = ∑ i ∈ I, ∑ j_1 ∈ J, G (2 * tt j) (x i) z * G (2 * tt j) (x j_1) z -/ exact sum_congr rfl fun i h => by rw [erase_eq_of_notMem (disjoint_left.1 d h)]
  have a (I) := pairb (w := fun z => ω z + ν z) (by fp) k j I I x
  --> a : ∀ (I : Finset (Fin 21)), nn j * ∫ (z : Space), (ω z + ν z) * ∑ i ∈ I, ∑ k ∈ I.erase i, G (2 * tt j) (x i) z * G (2 * tt j) (x k) z ≤ 1 * PP j I I x
  have c := pairb h1 h j I J x
  --> c : nn j * ∫ (z : Space), ω z * ∑ i ∈ I, ∑ k ∈ J.erase i, G (2 * tt j) (x i) z * G (2 * tt j) (x k) z ≤ b * PP j I J x
  simp only [e, f] at a c
  --> a : ∀ (I : Finset (Fin 21)), nn j * ∫ (z : Space), (ω z + ν z) * (Ph (2 * tt j) I x z ^ 2 - Ph (4 * tt j) I x z) ≤ 1 * PP j I I x
  --> c : nn j * ∫ (z : Space), ω z * (Ph (2 * tt j) I x z * Ph (2 * tt j) J x z) ≤ b * PP j I J x
  unfold Bq; isplit; /-> ⊢ nn j * ((∫ (a : Space), (ω a + ν a) * (Ph (2 * tt j) I x a ^ 2 - Ph (4 * tt j) I x a)) / 2 + (∫ (a : Space), (ω a + ν a) * (Ph (2 * tt j) J x a ^ 2 - Ph (4 * tt j) J x a)) / 2 + ∫ (a : Space), ω a * (Ph (2 * tt j) I x a * Ph (2 * tt j) J x a)) ≤ … -/ linarith [a I, a J]
def vL (j : ℕ) (ω ν m : Space → ℝ) (y : Space) := nn j * (∫ z, (2*ω z + ν z) * m z * G (2*tt j) y z) - nn j/2 * ∫ z, (ω z + ν z) * G (4*tt j) y z
def cL (j : ℕ) (ω ν m : Space → ℝ) := nn j/2 * ∫ z, (2*ω z + ν z) * m z * m z
theorem int_Ph {w : Space → ℝ} (hw : Slow w) (h : 0 < t) : ∫ z, w z * Ph t I x z = ∑ i ∈ I, ∫ z, w z * G t (x i) z := by
  simp only [Ph, mul_sum]; /-> ⊢ ∫ (z : Space), ∑ i ∈ I, w z * G t (x i) z = ∑ i ∈ I, ∫ (z : Space), w z * G t (x i) z -/ isplit
def LP (j : ℕ) (I : Finset (Fin 21)) (x : Config 21) (ω ν m : Space → ℝ) := ∑ i ∈ I, vL j ω ν m (x i) - cL j ω ν m + nn j/2 * ∫ z, ν z * (Ph (2*tt j) I x z - m z)^2
theorem le_Bq {ω ν m : Space → ℝ} (h1 : Slow ω) (h2 : Slow ν) (h3 : Rapid m) (h : ∀ z, 0 ≤ ω z) : LP j I x ω ν m + LP j J x ω ν m ≤ Bq j I J x ω ν := by
  have tp := tt_pos j
  --> tp : 0 < tt j
  have e (I) : LP j I x ω ν m = nn j * ∫ z, ((2*ω z + ν z) * m z * Ph (2*tt j) I x z - (ω z + ν z) * Ph (4*tt j) I x z/2 - (2*ω z + ν z) * m z * m z/2 + ν z * (Ph (2*tt j) I x z - m z)^2/2) := by
    isplit; rw [int_Ph (by fp) (by ps), int_Ph (by fp) (by ps)]; simp only [LP, vL, cL, sum_sub_distrib, ← mul_sum]; ring
  rw [e, e, ← mul_add, ← integral_add (by fp) (by fp)]
  --> ⊢ nn j * ∫ (a : Space), (2 * ω a + ν a) * m a * Ph (2 * tt j) I x a - (ω a + ν a) * Ph (4 * tt j) I x a / 2 - (2 * ω a + ν a) * m a * m a / 2 + ν a * (Ph (2 * tt j) I x a - m a) ^ 2 / 2 + ((2 * ω a + ν a) * m a * Ph (2 * tt j) J x a - (ω a + ν a) * Ph (4 * tt j) J x a / 2 - (2 * ω a + ν a) * m a * m a / 2 + ν a * (Ph (2 * tt j) J x a - m a) ^ 2 / 2) ≤ Bq j I J x ω ν
  refine mul_le_mul_of_nonneg_left (integral_mono (by fp) (by fp) fun z => ?_) (nn_pos j).le
  --> z : Space  ⊢ (long)
  dsimp only; linarith [mul_nonneg (h z) (sq_nonneg (Ph (2*tt j) I x z + Ph (2*tt j) J x z - 2*m z))]
def Uj (g A j : ℕ) (I : Finset (Fin 21)) (x : Config 21) (z : Space) := cc (28+j) * fn g A 2 j z * Ph (tt (28+j)) I x z
def LA (g A j : ℕ) (I : Finset (Fin 21)) (x : Config 21) := LP (28+j) I x (fn g A 0 j) (fn g A 1 j) (mf g A (2*tt (28+j)))
theorem PP_d (d : Disjoint I J) : PP j I J x = ∑ i ∈ I, ∑ k ∈ J, cc j * G (tt j) (x k) (x i) :=
  sum_congr rfl fun i h => by rw [erase_eq_of_notMem (disjoint_left.1 d h)]; sc; /-> x✝ : x✝¹ ∈ J  ⊢ cc j * G (tt j) (x i) (x x✝¹) = cc j * G (tt j) (x x✝¹) (x i) -/ rw [G_comm]
theorem PP_c (d : Disjoint I J) : PP j J I x = PP j I J x := by rw [PP_d d, PP_d d.symm, sum_comm]; sc; sc; /-> x✝³ : Fin 21;  x✝² : x✝³ ∈ I;  x✝¹ : Fin 21;  x✝ : x✝¹ ∈ J  ⊢ cc j * G (tt j) (x x✝³) (x x✝¹) = cc j * G (tt j) (x x✝¹) (x x✝³) -/ rw [G_comm]
def PT (j : ℕ) (I J : Finset (Fin 21)) (x : Config 21) := PP j I I x/2 + PP j J J x/2 + 1 * PP j I J x
theorem locs (F : Rad.Facts) (hj : j < 13) (d : Disjoint I J) :
    ∑ A ∈ range 3, (LA g A j I x + LA g A j J x + ∑ i ∈ I, Uj g A j J x (x i) + ∑ i ∈ J, Uj g A j I x (x i)) ≤ PT (28+j) I J x := by
  obtain ⟨s0, s1⟩ := F.2.1 j hj
  --> s0 : 0 ≤ sig j;  s1 : sig j ≤ 0.99641
  have tp := tt_pos (28+j)
  --> tp : 0 < tt (28 + j)
  have o0 := ok F g (A := 0) (by simp) hj
  --> o0 : ∀ (z : Space), Ok g 0 j z
  have o1 := ok F g (A := 1) (by simp) hj
  --> o1 : ∀ (z : Space), Ok g 1 j z
  have o2 := ok F g (A := 2) (by simp) hj
  --> o2 : ∀ (z : Space), Ok g 2 j z
  have a := Bq_le (j := 28+j) (x := x) (ω := fun z => ∑ A ∈ range 3, fn g A 0 j z) (ν := fun z => ∑ A ∈ range 3, fn g A 1 j z) (b := sig j + 0.0012) d (by fp) (by fp)
    (fun z => by simp only [sum_range_succ, sum_range_zero]; /-> z : Space  ⊢ 0 + fn g 0 0 j z + fn g 1 0 j z + fn g 2 0 j z ≤ sig j + 12e-4 -/ linarith [(o0 z).u0, (o1 z).u0, (o2 z).u0, mul_le_mul_of_nonneg_left (envs g z) s0])
    (fun z => by simp only [sum_range_succ, sum_range_zero]; /-> z : Space  ⊢ 0 + fn g 0 0 j z + fn g 1 0 j z + fn g 2 0 j z + (0 + fn g 0 1 j z + fn g 1 1 j z + fn g 2 1 j z) ≤ 1 -/ linarith [(o0 z).u1, (o1 z).u1, (o2 z).u1, envs g z])
  --> a : (Bq (28 + j) I J x (fun z => ∑ A ∈ range 3, fn g A 0 j z) fun z => ∑ A ∈ range 3, fn g A 1 j z) ≤ PP (28 + j) I I x / 2 + PP (28 + j) J J x / 2 + (sig j + 12e-4) * PP (28 + j) I J x
  have b : ∑ A ∈ range 3, (LA g A j I x + LA g A j J x) ≤ Bq (28+j) I J x (fun z => ∑ A ∈ range 3, fn g A 0 j z) (fun z => ∑ A ∈ range 3, fn g A 1 j z) := by
    refine (sum_le_sum fun A h => le_Bq (fn_s ..) (fn_s ..) (mf_t (by ps)).rapid fun z => (ok F g (mem_range.1 h) hj z).om).trans_eq ?_
    --> ⊢ (∑ i ∈ range 3, Bq (28 + j) I J x (fun z => fn g i 0 j z) fun z => fn g i 1 j z) = …
    simp only [Bq]; rw [← mul_sum, ← integral_finsetSum _ (by intros; /-> a✝ : i✝ ∈ range 3  ⊢ Integrable (fun z => (fn g i✝ 0 j z + fn g i✝ 1 j z) * (Ph (2 * tt (28 + j)) I x z ^ 2 - Ph (4 * tt (28 + j)) I x z) / 2 + (fn g i✝ 0 j z + fn g i✝ 1 j z) * (Ph (2 * tt (28 + j)) J x z ^ 2 - Ph (4 * tt (28 + j)) J x z) / 2 + fn g i✝ 0 j z * (Ph (2 * tt (28 + j)) I x z * Ph (2 * tt (28 + j)) J x z)) volume -/ fp)]
    congr 2; ext z; simp only [sum_range_succ, sum_range_zero]; /-> z : Space  ⊢ (long) -/ ring
  have c {I J} (d : Disjoint I J) : ∑ A ∈ range 3, ∑ i ∈ I, Uj g A j J x (x i) ≤ (0.9988 - sig j)/2 * PP (28+j) I J x := by
    rw [sum_comm, PP_d d, mul_sum]; refine sum_le_sum fun i _ => ?_
    --> i : Fin 21;  x✝ : i ∈ I
    --> ⊢ ∑ x_1 ∈ range 3, Uj g x_1 j J x (x i) ≤ (0.9988 - sig j) / 2 * ∑ k ∈ J, cc (28 + j) * G (tt (28 + j)) (x k) (x i)
    generalize x i = z
    --> z : Space
    --> ⊢ ∑ x_1 ∈ range 3, Uj g x_1 j J x z ≤ (0.9988 - sig j) / 2 * ∑ k ∈ J, cc (28 + j) * G (tt (28 + j)) (x k) z
    rw [← mul_sum, ← Ph]
    --> ⊢ ∑ x_1 ∈ range 3, Uj g x_1 j J x z ≤ (0.9988 - sig j) / 2 * (cc (28 + j) * Ph (tt (28 + j)) J x z)
    have p : 0 ≤ cc (28+j) * Ph (tt (28+j)) J x z := by unfold Ph G; /-> ⊢ 0 ≤ cc (28 + j) * ∑ i ∈ J, rexp (-tt (28 + j) * ‖z - x i‖ ^ 2) -/ ps
    have q : fn g 0 2 j z + fn g 1 2 j z + fn g 2 2 j z ≤ (0.9988 - sig j)/2 := by
      linarith [(o0 z).u2, (o1 z).u2, (o2 z).u2, mul_le_mul_of_nonneg_left (envs g z) (sub_nonneg.2 s1)]
    simp only [sum_range_succ, sum_range_zero, Uj]; /-> ⊢ 0 + cc (28 + j) * fn g 0 2 j z * Ph (tt (28 + j)) J x z + cc (28 + j) * fn g 1 2 j z * Ph (tt (28 + j)) J x z + cc (28 + j) * fn g 2 2 j z * Ph (tt (28 + j)) J x z ≤ … -/ linarith [mul_le_mul_of_nonneg_left q p]
  have c1 := c d; have c2 := c d.symm; rw [PP_c d] at c2
  --> c1 : ∑ A ∈ range 3, ∑ i ∈ I, Uj g A j J x (x i) ≤ (0.9988 - sig j) / 2 * PP (28 + j) I J x
  --> c2 : ∑ A ∈ range 3, ∑ i ∈ J, Uj g A j I x (x i) ≤ (0.9988 - sig j) / 2 * PP (28 + j) I J x
  rw [sum_add_distrib, sum_add_distrib, PT]; /-> ⊢ ∑ x_1 ∈ range 3, (LA g x_1 j I x + LA g x_1 j J x) + ∑ x_1 ∈ range 3, ∑ i ∈ I, Uj g x_1 j J x (x i) + ∑ x_1 ∈ range 3, ∑ i ∈ J, Uj g x_1 j I x (x i) ≤ PP (28 + j) I I x / 2 + PP (28 + j) J J x / 2 + 1 * PP (28 + j) I J x -/ linarith
def dl (g A : ℕ) (t : ℝ) (I : Finset (Fin 21)) (x : Config 21) (z : Space) := Ph t I x z - mf g A t z
@[fun_prop] theorem dl_t (h : 0 < t) : Trial fun z => dl g A t I x z := by unfold dl; /-> ⊢ Trial fun z => Ph t I x z - mf g A t z -/ fp
theorem dl_conv (h : 0 < t) (y) : ∫ z, dl g A (2*t) I x z * G (2*t) y z = ov (4*t) * dl g A t I x y := by
  simp only [dl, sub_mul, Ph, mf, sum_mul, mul_assoc]; isplit
  --> ⊢ (∑ i ∈ I, ∫ (a : Space), G (2 * t) (x i) a * G (2 * t) y a) - ∑ x ∈ range 11, mc A x (2 * t) * ∫ (a : Space), G (red (qq A x) (2 * t)) (Rn g A) a * G (2 * t) y a = ov (4 * t) * (∑ i ∈ I, G t (x i) y - ∑ q ∈ range 11, mc A q t * G (red (qq A q) t) (Rn g A) y)
  rw [mul_sub, mul_sum, mul_sum]; congr 1
  --> ⊢ ∑ i ∈ I, ∫ (a : Space), G (2 * t) (x i) a * G (2 * t) y a = ∑ i ∈ I, ov (4 * t) * G t (x i) y
  · sc; rw [conv (by ps) (by ps)]; congr 2; ring; unfold red; /-> x✝¹ : Fin 21;  x✝ : x✝¹ ∈ I  ⊢ 2 * t * (2 * t) / (2 * t + 2 * t) = t -/ field
  --> ⊢ … = ∑ i ∈ range 11, ov (4 * t) * (mc A i t * G (red (qq A i) t) (Rn g A) y)
  · refine sum_congr rfl fun q _ => ?_
    --> q : ℕ;  x✝ : q ∈ range 11
    --> ⊢ mc A q (2 * t) * ∫ (a : Space), G (red (qq A q) (2 * t)) (Rn g A) a * G (2 * t) y a = ov (4 * t) * (mc A q t * G (red (qq A q) t) (Rn g A) y)
    have p : 0 < qq A q := by ps
    rw [conv (by ps) (by ps), show red (red (qq A q) (2*t)) (2*t) = red (qq A q) t by unfold red; field, mc, mc]
    --> ⊢ rz A q * ov (qq A q + 2 * t) * (ov (red (qq A q) (2 * t) + 2 * t) * G (red (qq A q) t) (Rn g A) y) = ov (4 * t) * (rz A q * ov (qq A q + t) * G (red (qq A q) t) (Rn g A) y)
    have : ov (qq A q + 2*t) * ov (red (qq A q) (2*t) + 2*t) = ov (4*t) * ov (qq A q + t) := by
      simp only [ov, ← mul_pow]; rw [← sqrt_mul (by positivity), ← sqrt_mul (by positivity)]; congr 2; unfold red; /-> ⊢ π / (qq A q + 2 * t) * (π / (qq A q * (2 * t) / (qq A q + 2 * t) + 2 * t)) = π / (4 * t) * (π / (qq A q + t)) -/ field
    linear_combination rz A q * G (red (qq A q) t) (Rn g A) y * this
theorem fn_conv (h : 0 < t) (f y) : ∫ z, fn g A f j z * G t y z = ∑ p ∈ range 20, co A f j p * ov (bb A p + t) * G (red (bb A p) t) (Rn g A) y := by
  unfold fn; rw [int_lin _ _ (by intros; fp) (by fp)]; sc; /-> x✝ : x✝¹ ∈ range 20  ⊢ co A f j x✝¹ * ∫ (x : Space), G (bb A x✝¹) (Rn g A) x * G t y x = co A f j x✝¹ * ov (bb A x✝¹ + t) * G (red (bb A x✝¹) t) (Rn g A) y -/ rw [conv (by ps) h, mul_assoc]
theorem fn_bd (g A f j) : ∃ C, ∀ z, |fn g A f j z| ≤ C :=
  ⟨∑ p ∈ range 20, |co A f j p|, fun z => (abs_sum_le_sum_abs _ _).trans (sum_le_sum fun p _ => by
    --> ⊢ |co A f j p * G (bb A p) (Rn g A) z| ≤ |co A f j p|
    rw [abs_mul, abs_of_pos G_pos]; /-> ⊢ |co A f j p| * G (bb A p) (Rn g A) z ≤ |co A f j p| -/ exact mul_le_of_le_one_right (abs_nonneg _) (G_le (by ps)))⟩
theorem jensen (h : 0 < t) (p : ∀ z, 0 ≤ fn g A 4 j z) : ∫ z, fn g A 4 j z * dl g A t I x z^2 ≤
    2.8285 / ov (4*t) * ∫ z, (∫ y, fn g A 4 j y * G (2*t) z y) * dl g A (2*t) I x z^2 := by
  have op : 0 < ov (4*t) := by ps
  have ol : ov (2*t) ≤ 2.8285 * ov (4*t) := by
    unfold ov; rw [show π/(2*t) = 2*(π/(4*t)) by field, sqrt_mul zero_le_two, mul_pow]
    --> ⊢ √2 ^ 3 * √(π / (4 * t)) ^ 3 ≤ 2.8285 * √(π / (4 * t)) ^ 3
    refine mul_le_mul_of_nonneg_right ?_ (by positivity)
    --> ⊢ √2 ^ 3 ≤ 2.8285
    rw [pow_succ, sq_sqrt zero_le_two]; /-> ⊢ 2 * √2 ≤ 2.8285 -/ nlinarith [sq_sqrt (zero_le_two (α := ℝ))]
  have pw (y) : dl g A t I x y^2 ≤ 2.8285 / ov (4*t) * ∫ z, dl g A (2*t) I x z^2 * G (2*t) y z := by
    have c := dl_conv (g := g) (A := A) (I := I) (x := x) h y
    --> c : ∫ (z : Space), dl g A (2 * t) I x z * G (2 * t) y z = ov (4 * t) * dl g A t I x y
    generalize dl g A t I x y = d at *
    --> d : ℝ;  c : ∫ (z : Space), dl g A (2 * t) I x z * G (2 * t) y z = ov (4 * t) * d
    --> ⊢ d ^ 2 ≤ 2.8285 / ov (4 * t) * ∫ (z : Space), dl g A (2 * t) I x z ^ 2 * G (2 * t) y z
    have : 0 ≤ ∫ z, (2.8285^2 * (dl g A (2*t) I x z^2 * G (2*t) y z) - 2*2.8285*d * (dl g A (2*t) I x z * G (2*t) y z) + d^2 * G (2*t) y z) :=
      integral_nonneg fun z => (mul_nonneg (sq_nonneg (2.8285 * dl g A (2*t) I x z - d)) (G_pos (a := 2*t) (P := y) (x := z)).le).trans_eq (by ring)
    revert this; isplit; rw [c, G_int (by ps), div_mul_eq_mul_div, le_div_iff₀ op]
    --> ⊢ 0 ≤ (2.8285 ^ 2 * ∫ (a : Space), dl g A (2 * t) I x a ^ 2 * G (2 * t) y a) - 2 * 2.8285 * d * (ov (4 * t) * d) + d ^ 2 * ov (2 * t) → d ^ 2 * ov (4 * t) ≤ 2.8285 * ∫ (a : Space), dl g A (2 * t) I x a ^ 2 * G (2 * t) y a
    intro k; /-> k : 0 ≤ (2.8285 ^ 2 * ∫ (a : Space), dl g A (2 * t) I x a ^ 2 * G (2 * t) y a) - 2 * 2.8285 * d * (ov (4 * t) * d) + d ^ 2 * ov (2 * t) -/ linarith [mul_le_mul_of_nonneg_left ol (sq_nonneg d)]
  obtain ⟨C, hC⟩ := fn_bd g A 4 j
  --> C : ℝ;  hC : ∀ (z : Space), |fn g A 4 j z| ≤ C
  have i1 : Integrable fun z => dl g A (2*t) I x z^2 := by fp
  have i2 : Integrable fun z => G (2*t) 0 z := by fp
  have i3 : Integrable (fun q : Space × Space => fn g A 4 j q.1 * (dl g A (2*t) I x q.2^2 * G (2*t) q.1 q.2)) (volume.prod volume) := by
    refine Integrable.bdd_mul (c := C) ?_ ((fn_s g A 4 j).measurable.comp measurable_fst).aestronglyMeasurable (.of_forall fun q => hC _)
    --> ⊢ Integrable (fun q => dl g A (2 * t) I x q.2 ^ 2 * G (2 * t) q.1 q.2) (volume.prod volume)
    simpa [G, norm_sub_rev] using i1.convolution_integrand (ContinuousLinearMap.mul ℝ ℝ) i2
  refine (integral_mono (by fp) (i3.integral_prod_left.const_mul (2.8285 / ov (4*t))) fun y => ?_).trans_eq ?_
  --> y : Space
  --> ⊢ fn g A 4 j y * dl g A t I x y ^ 2 ≤ 2.8285 / ov (4 * t) * ∫ (y_1 : Space), fn g A 4 j (y, y_1).1 * (dl g A (2 * t) I x (y, y_1).2 ^ 2 * G (2 * t) (y, y_1).1 (y, y_1).2)
  · simp only [integral_const_mul]; rw [mul_left_comm]; /-> ⊢ fn g A 4 j y * dl g A t I x y ^ 2 ≤ fn g A 4 j y * (2.8285 / ov (4 * t) * ∫ (a : Space), dl g A (2 * t) I x a ^ 2 * G (2 * t) y a) -/ exact mul_le_mul_of_nonneg_left (pw y) (p y)
  --> ⊢ ∫ (x_1 : Space), 2.8285 / ov (4 * t) * ∫ (y : Space), fn g A 4 j (x_1, y).1 * (dl g A (2 * t) I x (x_1, y).2 ^ 2 * G (2 * t) (x_1, y).1 (x_1, y).2) = …
  · rw [integral_const_mul, integral_integral_swap (by exact i3)]; congr 2; ext z
    --> z : Space
    --> ⊢ ∫ (x_1 : Space), fn g A 4 j (x_1, z).1 * (dl g A (2 * t) I x (x_1, z).2 ^ 2 * G (2 * t) (x_1, z).1 (x_1, z).2) = …
    rw [← integral_mul_const]; congr 1; ext y; rw [G_comm _ z]; /-> y : Space  ⊢ fn g A 4 j (y, z).1 * (dl g A (2 * t) I x (y, z).2 ^ 2 * G (2 * t) (y, z).1 (y, z).2) = fn g A 4 j y * G (2 * t) y z * dl g A (2 * t) I x z ^ 2 -/ ring
def Pay (g A : ℕ) (I : Finset (Fin 21)) (x : Config 21) := ∑ j ∈ range 13, nn (28+j)/2 * ∫ z, fn g A 1 j z * dl g A (2*tt (28+j)) I x z^2
def UU (g A : ℕ) (I : Finset (Fin 21)) (x : Config 21) (z : Space) := ∑ j ∈ range 13, Uj g A j I x z
@[fun_prop] theorem UU_r : Rapid fun z => UU g A I x z := by unfold UU Uj; /-> ⊢ Rapid fun z => ∑ j ∈ range 13, cc (28 + j) * fn g A 2 j z * Ph (tt (28 + j)) I x z -/ fp
@[fun_prop] theorem Rf_r : Rapid fun z => Rf g A z := by unfold Rf; /-> ⊢ Rapid fun z => ∑ i ∈ range 5, phi g A i z ^ 2 / De A (min i 2) -/ fp
theorem payb (F : Rad.Facts) (hA : A < 3) : ∫ z, Rf g A z * (UU g A I x z - Ub g A z)^2 ≤ Pay g A I x + 101*(eU A + 0.003)^2 * ∫ z, Rf g A z := by
  have sD (j) : Slow fun z => Df g A j z := by unfold Df; /-> ⊢ Slow fun z => nn (28 + j) / 2 * fn g A 4 j z + if j = 0 then 0 else nn (28 + (j - 1)) / 2 * fn g A 3 (j - 1) z -/ by_cases h : j = 0 <;> simp only [h, if_true, if_false] <;> fp
  refine (integral_mono (g := fun z => ∑ j ∈ range 13, Df g A j z * dl g A (tt (28+j)) I x z^2 + 101*(eU A + 0.003)^2 * Rf g A z) (by fp) (by fp) fun z => ?_).trans ?_
  --> z : Space
  --> ⊢ … ≤ (fun z => ∑ j ∈ range 13, Df g A j z * dl g A (tt (28 + j)) I x z ^ 2 + 101 * (eU A + 3e-3) ^ 2 * Rf g A z) z
  · obtain ⟨-, dp, s⟩ := ok2 F g hA z
    --> dp : ∀ j < 13, 0 < Df g A j z
    --> s : 1.01 * Rf g A z * ∑ j ∈ range 13, (cc (28 + j) * fn g A 2 j z) ^ 2 / Df g A j z ≤ 1
    have e := ok3 F g hA z
    --> e : (∑ j ∈ range 13, cc (28 + j) * fn g A 2 j z * mf g A (tt (28 + j)) z - Ub g A z) ^ 2 ≤ (eU A + 3e-3) ^ 2
    have r := Rf_nn g A z
    --> r : 0 ≤ Rf g A z
    have n (j) (h : j ∈ range 13) := mul_nonneg (dp j (mem_range.1 h)).le (sq_nonneg (dl g A (tt (28+j)) I x z))
    --> n : ∀ j ∈ range 13, 0 ≤ Df g A j z * dl g A (tt (28 + j)) I x z ^ 2
    have cs := sum_sq_le_sum_mul_sum_of_sq_le_mul (range 13) (r := fun j => cc (28+j) * fn g A 2 j z * dl g A (tt (28+j)) I x z) (fun j h => div_nonneg (sq_nonneg (cc (28+j) * fn g A 2 j z)) (dp j (mem_range.1 h)).le) n fun j h => le_of_eq (by have := dp j (mem_range.1 h); /-> j : ℕ;  h : j ∈ range 13;  this : 0 < Df g A j z  ⊢ (cc (28 + j) * fn g A 2 j z * dl g A (tt (28 + j)) I x z) ^ 2 = (cc (28 + j) * fn g A 2 j z) ^ 2 / Df g A j z * (Df g A j z * dl g A (tt (28 + j)) I x z ^ 2) -/ field_simp)
    --> cs : (∑ i ∈ range 13, cc (28 + i) * fn g A 2 i z * dl g A (tt (28 + i)) I x z) ^ 2 ≤ (∑ i ∈ range 13, (cc (28 + i) * fn g A 2 i z) ^ 2 / Df g A i z) * ∑ i ∈ range 13, Df g A i z * dl g A (tt (28 + i)) I x z ^ 2
    have u : ∑ j ∈ range 13, cc (28+j) * fn g A 2 j z * dl g A (tt (28+j)) I x z = UU g A I x z - ∑ j ∈ range 13, cc (28+j) * fn g A 2 j z * mf g A (tt (28+j)) z := by
      simp only [dl, mul_sub, sum_sub_distrib, UU, Uj]
    rw [u] at cs; dsimp only
    --> cs : (UU g A I x z - ∑ j ∈ range 13, cc (28 + j) * fn g A 2 j z * mf g A (tt (28 + j)) z) ^ 2 ≤ …
    --> ⊢ Rf g A z * (UU g A I x z - Ub g A z) ^ 2 ≤ ∑ j ∈ range 13, Df g A j z * dl g A (tt (28 + j)) I x z ^ 2 + 101 * (eU A + 3e-3) ^ 2 * Rf g A z
    generalize ∑ j ∈ range 13, cc (28+j) * fn g A 2 j z * mf g A (tt (28+j)) z = m at *
    --> m : ℝ;  e : (m - Ub g A z) ^ 2 ≤ (eU A + 3e-3) ^ 2;  cs : (UU g A I x z - m) ^ 2 ≤ …
    --> u : ∑ j ∈ range 13, cc (28 + j) * fn g A 2 j z * dl g A (tt (28 + j)) I x z = UU g A I x z - m
    linarith [mul_le_mul_of_nonneg_left cs r, mul_le_mul_of_nonneg_left e r, mul_le_mul_of_nonneg_left s (sum_nonneg n), mul_nonneg r (sq_nonneg (UU g A I x z - m - 100*(m - Ub g A z)))]
  --> ⊢ ∫ (x_1 : Space), ∑ j ∈ range 13, Df g A j x_1 * dl g A (tt (28 + j)) I x x_1 ^ 2 + 101 * (eU A + 3e-3) ^ 2 * Rf g A x_1 ≤ …
  isplit; refine add_le_add ?_ le_rfl
  --> ⊢ ∑ i ∈ range 13, ∫ (a : Space), Df g A i a * dl g A (tt (28 + i)) I x a ^ 2 ≤ Pay g A I x
  let a j := nn (28+j)/2 * ∫ z, fn g A 4 j z * dl g A (tt (28+j)) I x z^2
  let b j := nn (28+j)/2 * ∫ z, fn g A 3 j z * dl g A (2*tt (28+j)) I x z^2
  have e (j) : ∫ z, Df g A j z * dl g A (tt (28+j)) I x z^2 = a j + if j = 0 then 0 else b (j-1) := by
    cases j with
    --> ⊢ ∫ (z : Space), Df g A 0 z * dl g A (tt (28 + 0)) I x z ^ 2 = a 0 + if 0 = 0 then 0 else b (0 - 1)
    | zero => simp only [Df, if_true, add_zero, mul_assoc, integral_const_mul, a]
    | succ j =>
      --> ⊢ ∫ (z : Space), Df g A (j + 1) z * dl g A (tt (28 + (j + 1))) I x z ^ 2 = a (j + 1) + if j + 1 = 0 then 0 else b (j + 1 - 1)
      have : 2*tt (28+j) = tt (28+(j+1)) := by simp only [tt]; push_cast; /-> ⊢ 2 * (0.4 * 2 ^ (28 + j) / 268435456) = 0.4 * 2 ^ (28 + (j + 1)) / 268435456 -/ ring
      simp only [Df, Nat.succ_ne_zero, if_false, Nat.add_sub_cancel, add_mul, mul_assoc, a, b, this]; /-> ⊢ ∫ (z : Space), nn (28 + (j + 1)) / 2 * (fn g A 4 (j + 1) z * …) + nn (28 + j) / 2 * (fn g A 3 j z * dl g A (tt (28 + (j + 1))) I x z ^ 2) = (nn (28 + (j + 1)) / 2 * ∫ (z : Space), fn g A 4 (j + 1) z * dl g A (tt (28 + (j + 1))) I x z ^ 2) + nn (28 + j) / 2 * ∫ (z : Space), fn g A 3 j z * dl g A (tt (28 + (j + 1))) I x z ^ 2 -/ isplit
  have p : 0 ≤ b 12 := mul_nonneg (by ps) (integral_nonneg fun z => mul_nonneg (ok F g hA (by simp) z).d0 (sq_nonneg _))
  trans ∑ j ∈ range 13, (a j + b j)
  --> ⊢ ∑ i ∈ range 13, ∫ (a : Space), Df g A i a * dl g A (tt (28 + i)) I x a ^ 2 ≤ ∑ j ∈ range 13, (a j + b j)
  · simp only [e, sum_add_distrib]; refine add_le_add le_rfl ?_
    --> ⊢ (∑ x ∈ range 13, if x = 0 then 0 else b (x - 1)) ≤ ∑ x ∈ range 13, b x
    rw [sum_range_succ', sum_range_succ b]; /-> ⊢ ((∑ k ∈ range 12, if k + 1 = 0 then 0 else b (k + 1 - 1)) + if 0 = 0 then 0 else b (0 - 1)) ≤ ∑ x ∈ range 12, b x + b 12 -/ simpa using p
  --> ⊢ ∑ j ∈ range 13, (a j + b j) ≤ Pay g A I x
  refine sum_le_sum fun j h => ?_
  --> j : ℕ;  h : j ∈ range 13
  --> ⊢ a j + b j ≤ nn (28 + j) / 2 * ∫ (z : Space), fn g A 1 j z * dl g A (2 * tt (28 + j)) I x z ^ 2
  have o := ok F g hA (mem_range.1 h)
  --> o : ∀ (z : Space), Ok g A j z
  have J := jensen (I := I) (x := x) (tt_pos (28+j)) fun z => (o z).d1
  --> J : ∫ (z : Space), fn g A 4 j z * dl g A (tt (28 + j)) I x z ^ 2 ≤ 2.8285 / ov (4 * tt (28 + j)) * ∫ (z : Space), (∫ (y : Space), fn g A 4 j y * G (2 * tt (28 + j)) z y) * dl g A (2 * tt (28 + j)) I x z ^ 2
  have c (z) : ∫ y, fn g A 4 j y * G (2*tt (28+j)) z y = sm g A j z := fn_conv (by ps) _ _
  have ss : Slow fun z => sm g A j z := by unfold sm; /-> ⊢ Slow fun z => ∑ p ∈ range 20, co A 4 j p * ov (bb A p + 2 * tt (28 + j)) * G (red (bb A p) (2 * tt (28 + j))) (Rn g A) z -/ fp
  simp only [c] at J
  --> J : … ≤ 2.8285 / ov (4 * tt (28 + j)) * ∫ (z : Space), sm g A j z * dl g A (2 * tt (28 + j)) I x z ^ 2
  simp only [a, b, ← mul_add]; refine mul_le_mul_of_nonneg_left ((add_le_add J le_rfl).trans ?_) (by ps)
  --> ⊢ (2.8285 / ov (4 * tt (28 + j)) * ∫ (z : Space), sm g A j z * dl g A (2 * tt (28 + j)) I x z ^ 2) + ∫ (z : Space), fn g A 3 j z * dl g A (2 * tt (28 + j)) I x z ^ 2 ≤ …
  rw [← integral_const_mul, ← integral_add (by fp) (by fp)]
  --> ⊢ ∫ (a : Space), 2.8285 / ov (4 * tt (28 + j)) * (sm g A j a * dl g A (2 * tt (28 + j)) I x a ^ 2) + fn g A 3 j a * dl g A (2 * tt (28 + j)) I x a ^ 2 ≤ …
  refine integral_mono (by fp) (by fp) fun z => ?_
  --> z : Space
  --> ⊢ 2.8285 / ov (4 * tt (28 + j)) * (sm g A j z * dl g A (2 * tt (28 + j)) I x z ^ 2) + fn g A 3 j z * dl g A (2 * tt (28 + j)) I x z ^ 2 ≤ …
  dsimp only; linarith [mul_le_mul_of_nonneg_right (o z).pay (sq_nonneg (dl g A (2*tt (28+j)) I x z))]
@[fun_prop] theorem Pay_s : Slow fun x => Pay g A I x := by
  suffices h : ∀ j, Slow fun x => ∫ z, fn g A 1 j z * dl g A (2*tt (28+j)) I x z^2 by
    --> h : ∀ (j : ℕ), Slow fun x => ∫ (z : Space), fn g A 1 j z * dl g A (2 * tt (28 + j)) I x z ^ 2
    have (f : ℕ → Config 21 → ℝ) (h : ∀ j, Slow (f j)) : Slow fun x => ∑ j ∈ range 13, nn (28+j)/2 * f j x := by fp
    exact this _ h
  intro j
  --> j : ℕ
  have h : 0 < 2*tt (28+j) := by ps
  generalize 2*tt (28+j) = t at *
  --> t : ℝ;  h : 0 < t  ⊢ Slow fun x => ∫ (z : Space), fn g A 1 j z * dl g A t I x z ^ 2
  obtain ⟨C, hC⟩ := fn_bd g A 1 j
  --> C : ℝ;  hC : ∀ (z : Space), |fn g A 1 j z| ≤ C
  refine .of_bounded ?_ (C * (2*I.card * (I.card * ov t) + 2 * ∫ z, mf g A t z^2)) fun x => ?_
  --> ⊢ Measurable fun x => ∫ (z : Space), fn g A 1 j z * dl g A t I x z ^ 2
  · have : Continuous fun q : Config 21 × Space => fn g A 1 j q.2 * dl g A t I q.1 q.2^2 := by unfold fn dl Ph mf G; /-> ⊢ Continuous fun q => (∑ p ∈ range 20, co A 1 j p * rexp (-bb A p * ‖q.2 - Rn g A‖ ^ 2)) * (∑ i ∈ I, rexp (-t * ‖q.2 - q.1 i‖ ^ 2) - ∑ q_1 ∈ range 11, mc A q_1 t * rexp (-red (qq A q_1) t * ‖q.2 - Rn g A‖ ^ 2)) ^ 2 -/ fun_prop
    exact this.stronglyMeasurable.integral_prod_right'.measurable
  --> x : Config 21  ⊢ |…| ≤ C * (2 * ↑(#I) * (↑(#I) * ov t) + 2 * ∫ (z : Space), mf g A t z ^ 2)
  · refine (norm_integral_le_of_norm_le (f := fun z => fn g A 1 j z * dl g A t I x z^2) (g := fun z => C * (2*I.card * Ph t I x z + 2 * mf g A t z^2)) (by fp) (.of_forall fun z => ?_)).trans_eq ?_
    --> z : Space  ⊢ ‖fn g A 1 j z * dl g A t I x z ^ 2‖ ≤ C * (2 * ↑(#I) * Ph t I x z + 2 * mf g A t z ^ 2)
    · have a : 0 ≤ Ph t I x z := sum_nonneg fun _ _ => G_pos.le
      have b : Ph t I x z ≤ I.card := (sum_le_sum fun _ _ => G_le h.le).trans (by simp)
      rw [norm_eq_abs, abs_mul, abs_sq]; refine mul_le_mul (hC z) ?_ (sq_nonneg _) ((abs_nonneg _).trans (hC z))
      --> ⊢ dl g A t I x z ^ 2 ≤ 2 * ↑(#I) * Ph t I x z + 2 * mf g A t z ^ 2
      unfold dl; /-> ⊢ (Ph t I x z - mf g A t z) ^ 2 ≤ 2 * ↑(#I) * Ph t I x z + 2 * mf g A t z ^ 2 -/ nlinarith [sq_nonneg (Ph t I x z + mf g A t z)]
    --> ⊢ ∫ (x_1 : Space), C * (2 * ↑(#I) * Ph t I x x_1 + 2 * mf g A t x_1 ^ 2) = …
    · unfold Ph; isplit; /-> ⊢ C * ((2 * ↑(#I) * ∑ i ∈ I, ∫ (a : Space), G t (x i) a) + 2 * ∫ (a : Space), mf g A t a ^ 2) = C * (2 * ↑(#I) * (↑(#I) * ov t) + 2 * ∫ (a : Space), mf g A t a ^ 2) -/ simp [G_int h]
end W
end
end

-- Module Pot
def Pot.Facts : Prop :=
  (∀ «A» : ℕ, «A» < (4 : ℕ) → (∀ «i» : ℕ, «i» < ((Numerics.«ng» «A») + (1 : ℕ)) → (∀ «e» : ℕ, «e» < (2 : ℕ) → ((if («i» = (0 : ℕ)) then ((Numerics.«ZZ» «A») / (Real.exp (Numerics.«lr» «A»))) else ((Numerics.«ZZ» «A») / (Real.sqrt (Numerics.«sg» «A» (min («i» + «e») (Numerics.«ng» «A»)))))) ≤ ((Numerics.«etot» «A» «i» «e» (1 : ℝ)) + (Numerics.«off» «A»)))))) ∧
  (∀ «i» : ℕ, «i» < (420000 : ℕ) → (((Numerics.«lad» («i» + (1 : ℕ))) * (∑ «j» ∈ Finset.range (41 : ℕ), ((Numerics.«cc» «j») * (Real.exp ((-(Numerics.«tt» «j»)) * ((Numerics.«lad» «i») ^ (2 : ℕ))))))) ≤ (1 : ℝ))) ∧
  ((∑ «j» ∈ Finset.range (41 : ℕ), ((Numerics.«cc» «j») / (Numerics.«tt» «j»))) ≤ (Numerics.«lad» (420000 : ℕ))) ∧
  True
section
noncomputable section
namespace W
open QM Real Finset Numerics
variable {g A j : ℕ}
def mg (g j : ℕ) (z : Space) := ∑ A ∈ range 4, ∑ p ∈ range 6, gc A j p * G (ga j p) (Rn g A) z
@[fun_prop] theorem mg_t : Trial fun z => mg g j z := by unfold mg; /-> ⊢ Trial fun z => ∑ A ∈ range 4, ∑ p ∈ range 6, gc A j p * G (ga j p) (Rn g A) z -/ fp
def wG (g A j : ℕ) (y : Space) := ∑ p ∈ range 6, 2 * nn j * (gc A j p * ov (ga j p + 2*tt j)) * G (red (ga j p) (2*tt j)) (Rn g A) y
def wL (g A j : ℕ) (y : Space) := ∑ p ∈ range 20, ∑ q ∈ range 11, c1 A j p q * G (a1 A j p q) (Rn g A) y + ∑ p ∈ range 20, c2 A j p * G (red (bb A p) (4*tt (28+j))) (Rn g A) y
def w3 (g A : ℕ) (y : Space) := ∑ j ∈ range 13, ∑ p ∈ range 20, ∑ q ∈ range 20, c3 A j p q * G (a3 A j p q) (Rn g A) y
def v1 (g : ℕ) (y : Space) := ∑ j ∈ range 28, ∑ A ∈ range 4, wG g A j y + ∑ A ∈ range 3, ∑ j ∈ range 13, wL g A j y
@[fun_prop] theorem v1_s : Slow fun y => v1 g y := by unfold v1 wG wL; /-> ⊢ Slow fun y => ∑ j ∈ range 28, ∑ A ∈ range 4, ∑ p ∈ range 6, 2 * nn j * (gc A j p * ov (ga j p + 2 * tt j)) * G (red (ga j p) (2 * tt j)) (Rn g A) y + ∑ A ∈ range 3, ∑ j ∈ range 13, (∑ p ∈ range 20, ∑ q ∈ range 11, c1 A j p q * G (a1 A j p q) (Rn g A) y + ∑ p ∈ range 20, c2 A j p * G (red (bb A p) (4 * tt (28 + j))) (Rn g A) y) -/ fp
@[fun_prop] theorem w3_s : Slow fun y => w3 g A y := by unfold w3; /-> ⊢ Slow fun y => ∑ j ∈ range 13, ∑ p ∈ range 20, ∑ q ∈ range 20, c3 A j p q * G (a3 A j p q) (Rn g A) y -/ fp
theorem LG_eq (I x) : LP j I x (fun _ => 1) (fun _ => 0) (mg g j) = ∑ i ∈ I, (∑ A ∈ range 4, wG g A j (x i) - cc j/2) - nn j * CG g j := by
  simp only [LP, vL, cL, zero_mul, integral_zero, mul_zero, add_zero, mul_one, one_mul, mul_assoc, integral_const_mul]
  --> ⊢ ∑ i ∈ I, (nn j * (2 * ∫ (a : Space), mg g j a * G (2 * tt j) (x i) a) - nn j / 2 * ∫ (z : Space), G (4 * tt j) (x i) z) - nn j / 2 * (2 * ∫ (a : Space), mg g j a * mg g j a) = …
  refine congrArg₂ _ (sum_congr rfl fun i _ => congrArg₂ _ ?_ ?_) ?_
  --> i : Fin 21;  x✝ : i ∈ I
  --> ⊢ nn j * (2 * ∫ (a : Space), mg g j a * G (2 * tt j) (x i) a) = ∑ A ∈ range 4, wG g A j (x i)
  · simp only [mg, sum_mul, mul_assoc]; isplit; simp only [wG, mul_sum]; sc; sc; rw [conv (by ps) (by ps)]; /-> x✝² : x✝³ ∈ range 4;  x✝ : x✝¹ ∈ range 6  ⊢ nn j * (2 * (gc x✝³ j x✝¹ * (ov (ga j x✝¹ + 2 * tt j) * G (red (ga j x✝¹) (2 * tt j)) (Rn g x✝³) (x i)))) = 2 * nn j * (gc x✝³ j x✝¹ * ov (ga j x✝¹ + 2 * tt j)) * G (red (ga j x✝¹) (2 * tt j)) (Rn g x✝³) (x i) -/ ring
  --> i : Fin 21;  x✝ : i ∈ I  ⊢ nn j / 2 * ∫ (z : Space), G (4 * tt j) (x i) z = cc j / 2
  · have : 0 < ov (4*tt j) := by ps
    rw [G_int (by ps), nn]; /-> ⊢ cc j / ov (4 * tt j) / 2 * ov (4 * tt j) = cc j / 2 -/ field_simp
  --> ⊢ nn j / 2 * (2 * ∫ (a : Space), mg g j a * mg g j a) = nn j * CG g j
  · have : ∫ z, mg g j z * mg g j z = CG g j := by
      simp only [mg, sum_mul]; simp only [mul_sum, mul_mul_mul_comm _ (G _ _ _) (gc _ _ _)]; isplit
      --> ⊢ ∑ x ∈ range 4, ∑ x_1 ∈ range 6, ∑ x_2 ∈ range 4, ∑ x_3 ∈ range 6, gc x j x_1 * gc x_2 j x_3 * ∫ (a : Space), G (ga j x_1) (Rn g x) a * G (ga j x_3) (Rn g x_2) a = CG g j
      unfold CG; sc; sc; sc; sc; rw [GG (by ps) (by ps)]; /-> x✝⁶ : x✝⁷ ∈ range 4;  x✝⁴ : x✝⁵ ∈ range 6;  x✝² : x✝³ ∈ range 4;  x✝ : x✝¹ ∈ range 6  ⊢ gc x✝⁷ j x✝⁵ * gc x✝³ j x✝¹ * sS (ga j x✝⁵) (ga j x✝¹) (dd (Rn g x✝⁷) (Rn g x✝³)) = gc x✝⁷ j x✝⁵ * gc x✝³ j x✝¹ * sS (ga j x✝⁵) (ga j x✝¹) ((RR g x✝⁷ 0 - RR g x✝³ 0) ^ 2 + (RR g x✝⁷ 1 - RR g x✝³ 1) ^ 2 + (RR g x✝⁷ 2 - RR g x✝³ 2) ^ 2) -/ rfl
    rw [this]; /-> ⊢ nn j / 2 * (2 * CG g j) = nn j * CG g j -/ ring
theorem wm (z) : (2*fn g A 0 j z + fn g A 1 j z) * mf g A (2*tt (28+j)) z = ∑ p ∈ range 20, ∑ q ∈ range 11, wc A j p * mc A q (2*tt (28+j)) * G (xa A j p q) (Rn g A) z := by
  rw [fn, fn, mul_sum, ← sum_add_distrib, mf, sum_mul_sum]; sc; sc; rw [wc, xa, G_add]; /-> x✝² : x✝³ ∈ range 20;  x✝ : x✝¹ ∈ range 11  ⊢ (2 * (co A 0 j x✝³ * G (bb A x✝³) (Rn g A) z) + co A 1 j x✝³ * G (bb A x✝³) (Rn g A) z) * (mc A x✝¹ (2 * tt (28 + j)) * G (red (qq A x✝¹) (2 * tt (28 + j))) (Rn g A) z) = (2 * co A 0 j x✝³ + co A 1 j x✝³) * mc A x✝¹ (2 * tt (28 + j)) * (G (bb A x✝³) (Rn g A) z * G (red (qq A x✝¹) (2 * tt (28 + j))) (Rn g A) z) -/ ring
theorem LA_eq (I x) : ∑ j ∈ range 13, LA g A j I x = ∑ i ∈ I, ∑ j ∈ range 13, wL g A j (x i) - ∑ j ∈ range 13, nn (28+j)/2 * CL A j + Pay g A I x := by
  rw [sum_comm, Pay, ← sum_sub_distrib, ← sum_add_distrib]; sc
  --> x✝ : x✝¹ ∈ range 13
  --> ⊢ LA g A x✝¹ I x = ∑ x_1 ∈ I, wL g A x✝¹ (x x_1) - nn (28 + x✝¹) / 2 * CL A x✝¹ + nn (28 + x✝¹) / 2 * ∫ (z : Space), fn g A 1 x✝¹ z * dl g A (2 * tt (28 + x✝¹)) I x z ^ 2
  refine congrArg₂ (· + ·) (congrArg₂ (· - ·) ?_ (congrArg (HMul.hMul (_ : ℝ)) ?_)) rfl
  --> ⊢ ∑ i ∈ I, vL (28 + x✝¹) (fn g A 0 x✝¹) (fn g A 1 x✝¹) (mf g A (2 * tt (28 + x✝¹))) (x i) = ∑ x_1 ∈ I, wL g A x✝¹ (x x_1)
  · sc; rw [vL, wL, sub_eq_add_neg]; refine congrArg₂ _ ?_ ?_
    --> x✝² : x✝³ ∈ range 13;  x✝¹ : Fin 21;  x✝ : x✝¹ ∈ I
    --> ⊢ nn (28 + x✝³) * ∫ (z : Space), (2 * fn g A 0 x✝³ z + fn g A 1 x✝³ z) * mf g A (2 * tt (28 + x✝³)) z * G (2 * tt (28 + x✝³)) (x x✝¹) z = ∑ p ∈ range 20, ∑ q ∈ range 11, c1 A x✝³ p q * G (a1 A x✝³ p q) (Rn g A) (x x✝¹)
    · simp only [wm]; simp only [sum_mul, mul_assoc]; isplit; simp only [mul_sum]; sc; sc
      --> x✝⁶ : x✝⁷ ∈ range 13;  x✝⁴ : x✝⁵ ∈ I;  x✝² : x✝³ ∈ range 20;  x✝ : x✝¹ ∈ range 11
      --> ⊢ nn (28 + x✝⁷) * (wc A x✝⁷ x✝³ * (mc A x✝¹ (2 * tt (28 + x✝⁷)) * ∫ (a : Space), G (xa A x✝⁷ x✝³ x✝¹) (Rn g A) a * G (2 * tt (28 + x✝⁷)) (x x✝⁵) a)) = c1 A x✝⁷ x✝³ x✝¹ * G (a1 A x✝⁷ x✝³ x✝¹) (Rn g A) (x x✝⁵)
      rw [conv (by ps) (by ps), c1, a1]; /-> ⊢ nn (28 + x✝⁷) * (wc A x✝⁷ x✝³ * (mc A x✝¹ (2 * tt (28 + x✝⁷)) * (ov (xa A x✝⁷ x✝³ x✝¹ + 2 * tt (28 + x✝⁷)) * G (red (xa A x✝⁷ x✝³ x✝¹) (2 * tt (28 + x✝⁷))) (Rn g A) (x x✝⁵)))) = nn (28 + x✝⁷) * (wc A x✝⁷ x✝³ * mc A x✝¹ (2 * tt (28 + x✝⁷)) * ov (xa A x✝⁷ x✝³ x✝¹ + 2 * tt (28 + x✝⁷))) * G (red (xa A x✝⁷ x✝³ x✝¹) (2 * tt (28 + x✝⁷))) (Rn g A) (x x✝⁵) -/ ring
    --> x✝² : x✝³ ∈ range 13;  x✝¹ : Fin 21;  x✝ : x✝¹ ∈ I
    --> ⊢ -(nn (28 + x✝³) / 2 * ∫ (z : Space), (fn g A 0 x✝³ z + fn g A 1 x✝³ z) * G (4 * tt (28 + x✝³)) (x x✝¹) z) = ∑ p ∈ range 20, c2 A x✝³ p * G (red (bb A p) (4 * tt (28 + x✝³))) (Rn g A) (x x✝¹)
    · simp only [add_mul]; isplit; rw [fn_conv (by ps), fn_conv (by ps), ← sum_add_distrib, mul_sum, ← sum_neg_distrib]; sc; rw [c2]; ring
  --> ⊢ ∫ (z : Space), (2 * fn g A 0 x✝¹ z + fn g A 1 x✝¹ z) * mf g A (2 * tt (28 + x✝¹)) z * mf g A (2 * tt (28 + x✝¹)) z = CL A x✝¹
  · simp only [wm]; simp only [sum_mul]; simp only [mf, mul_sum, mul_mul_mul_comm _ (G _ _ _) (mc _ _ _), ← G_add]; isplit
    --> ⊢ ∑ x ∈ range 20, ∑ x_1 ∈ range 11, ∑ x_2 ∈ range 11, wc A x✝¹ x * mc A x_1 (2 * tt (28 + x✝¹)) * mc A x_2 (2 * tt (28 + x✝¹)) * ∫ (a : Space), G (xa A x✝¹ x x_1 + red (qq A x_2) (2 * tt (28 + x✝¹))) (Rn g A) a = CL A x✝¹
    unfold CL; sc; sc; sc; /-> x✝⁶ : x✝⁷ ∈ range 13;  x✝⁴ : x✝⁵ ∈ range 20;  x✝² : x✝³ ∈ range 11;  x✝ : x✝¹ ∈ range 11  ⊢ wc A x✝⁷ x✝⁵ * mc A x✝³ (2 * tt (28 + x✝⁷)) * mc A x✝¹ (2 * tt (28 + x✝⁷)) * ∫ (a : Space), G (xa A x✝⁷ x✝⁵ x✝³ + red (qq A x✝¹) (2 * tt (28 + x✝⁷))) (Rn g A) a = wc A x✝⁷ x✝⁵ * mc A x✝³ (2 * tt (28 + x✝⁷)) * mc A x✝¹ (2 * tt (28 + x✝⁷)) * ov (xa A x✝⁷ x✝⁵ x✝³ + red (qq A x✝¹) (2 * tt (28 + x✝⁷))) -/ rw [G_int (by ps)]
theorem w3_eq (I x) : ∫ z, UU g A I x z * fn g A 5 0 z = ∑ i ∈ I, w3 g A (x i) := by
  simp only [UU, sum_mul, w3]; rw [integral_finsetSum _ (by intros; unfold Uj; fp), sum_comm]
  --> ⊢ ∑ i ∈ range 13, ∫ (a : Space), Uj g A i I x a * fn g A 5 0 a = ∑ y ∈ range 13, ∑ x_1 ∈ I, ∑ p ∈ range 20, ∑ q ∈ range 20, c3 A y p q * G (a3 A y p q) (Rn g A) (x x_1)
  refine sum_congr rfl fun j _ => ?_
  --> j : ℕ;  x✝ : j ∈ range 13
  --> ⊢ ∫ (a : Space), Uj g A j I x a * fn g A 5 0 a = ∑ x_1 ∈ I, ∑ p ∈ range 20, ∑ q ∈ range 20, c3 A j p q * G (a3 A j p q) (Rn g A) (x x_1)
  have e (z) : Uj g A j I x z * fn g A 5 0 z = (∑ p ∈ range 20, ∑ q ∈ range 20, cc (28+j) * (co A 2 j p * co A 5 0 q) * G (bb A p + bb A q) (Rn g A) z) * Ph (tt (28+j)) I x z := by
    rw [Uj, mul_right_comm]; congr 1; rw [fn, fn, mul_sum _ _ (cc _), sum_mul_sum]; sc; sc; rw [G_add]; /-> x✝² : x✝³ ∈ range 20;  x✝ : x✝¹ ∈ range 20  ⊢ cc (28 + j) * (co A 2 j x✝³ * G (bb A x✝³) (Rn g A) z) * (co A 5 0 x✝¹ * G (bb A x✝¹) (Rn g A) z) = cc (28 + j) * (co A 2 j x✝³ * co A 5 0 x✝¹) * (G (bb A x✝³) (Rn g A) z * G (bb A x✝¹) (Rn g A) z) -/ ring
  simp only [e]; rw [int_Ph (by fp) (by ps)]; sc
  --> x✝¹ : Fin 21;  x✝ : x✝¹ ∈ I
  --> ⊢ ∫ (z : Space), (∑ p ∈ range 20, ∑ q ∈ range 20, cc (28 + j) * (co A 2 j p * co A 5 0 q) * G (bb A p + bb A q) (Rn g A) z) * G (tt (28 + j)) (x x✝¹) z = ∑ p ∈ range 20, ∑ q ∈ range 20, c3 A j p q * G (a3 A j p q) (Rn g A) (x x✝¹)
  simp only [sum_mul, mul_assoc]; isplit; sc; sc; rw [conv (by ps) (by ps), c3, a3]; /-> x✝⁴ : x✝⁵ ∈ I;  x✝² : x✝³ ∈ range 20;  x✝ : x✝¹ ∈ range 20  ⊢ cc (28 + j) * (co A 2 j x✝³ * (co A 5 0 x✝¹ * (ov (bb A x✝³ + bb A x✝¹ + tt (28 + j)) * G (red (bb A x✝³ + bb A x✝¹) (tt (28 + j))) (Rn g A) (x x✝⁵)))) = cc (28 + j) * (co A 2 j x✝³ * co A 5 0 x✝¹ * ov (bb A x✝³ + bb A x✝¹ + tt (28 + j))) * G (red (bb A x✝³ + bb A x✝¹) (tt (28 + j))) (Rn g A) (x x✝⁵) -/ ring
theorem ladder (F : Pot.Facts) {r : ℝ} (h : 0 < r) : ∑ j ∈ range 41, cc j * exp (-tt j * r^2) ≤ 1/r := by
  have l0 (i) : 0 ≤ lad i := by unfold lad; /-> ⊢ 0 ≤ if i = 0 then 0 else rexp (↑i / 22000 - 6) -/ positivity
  rw [le_div_iff₀' h]
  --> ⊢ r * ∑ j ∈ range 41, cc j * rexp (-tt j * r ^ 2) ≤ 1
  have I (n) (hn : n ≤ 420000) (k : r ≤ lad n) : r * ∑ j ∈ range 41, cc j * exp (-tt j * r^2) ≤ 1 := by
    induction n with
    --> hn : 0 ≤ 420000;  k : r ≤ lad 0
    | zero => simp [lad] at k; /-> k : r ≤ 0 -/ linarith
    | succ n ih =>
      --> ih : n ≤ 420000 → r ≤ lad n → r * ∑ j ∈ range 41, cc j * rexp (-tt j * r ^ 2) ≤ 1
      --> hn : n + 1 ≤ 420000;  k : r ≤ lad (n + 1)
      rcases le_total r (lad n) with a | a
      --> a : r ≤ lad n
      · exact ih (by omega) a
      --> a : lad n ≤ r
      refine le_trans (mul_le_mul k (sum_le_sum fun j _ => ?_) (by ps) (l0 _)) (F.2.1 n hn)
      --> j : ℕ;  x✝ : j ∈ range 41  ⊢ cc j * rexp (-tt j * r ^ 2) ≤ cc j * rexp (-tt j * lad n ^ 2)
      exact mul_le_mul_of_nonneg_left (exp_le_exp.2 (mul_le_mul_of_nonpos_left (pow_le_pow_left₀ (l0 _) a 2) (by linarith [tt_pos j]))) (cc_pos _).le
  rcases le_total r (lad 420000) with a | a
  --> a : r ≤ lad 420000
  · exact I _ le_rfl a
  --> a : lad 420000 ≤ r
  refine le_of_mul_le_mul_left ?_ h
  --> ⊢ r * (r * ∑ j ∈ range 41, cc j * rexp (-tt j * r ^ 2)) ≤ r * 1
  rw [mul_one, mul_sum, mul_sum]; refine le_trans (sum_le_sum fun j _ => ?_) (F.2.2.1.trans a)
  --> j : ℕ;  x✝ : j ∈ range 41  ⊢ r * (r * (cc j * rexp (-tt j * r ^ 2))) ≤ cc j / tt j
  rw [← mul_one_div]; /-> ⊢ r * (r * (cc j * rexp (-tt j * r ^ 2))) ≤ cc j * (1 / tt j) -/ linarith [mul_le_mul_of_nonneg_left (xexp (tt_pos j) (r^2)) (cc_pos j).le]
theorem potb (F0 : Rad.Facts) (F : Pot.Facts) (hA : A < 4) {y} (hy : y ≠ Rn g A) :
    ZZ A / ‖y - Rn g A‖ ≤ ZZ A * exp (lr A)/4 * (1/‖y - Rn g A‖^2) + (∑ j ∈ range 28, wG g A j y + (if A < 3 then ∑ j ∈ range 13, wL g A j y + w3 g A y else 0) + VV g A y + off A) := by
  obtain ⟨i, θ, t⟩ := loc F0 A (by omega) ‖y - Rn g A‖
  --> i : ℕ;  θ : ℝ;  t : At A i θ (‖y - Rn g A‖ ^ 2)
  have E : Enc θ (etot A i) (∑ j ∈ range 28, wG g A j y + (if A < 3 then ∑ j ∈ range 13, wL g A j y + w3 g A y else 0) + VV g A y) := by
    refine Enc.add (Enc.add (Enc.sum fun j => Enc.sum fun p => t.tm (by ps)) ?_) (Enc.sum fun p => t.tm (by ps))
    --> ⊢ Enc θ (fun e s => if A < 3 then eloc A i e s else 0) (if A < 3 then … else 0)
    by_cases h : A < 3 <;> simp only [h, if_true, if_false]
    --> h : A < 3  ⊢ Enc θ (fun e s => eloc A i e s) (∑ j ∈ range 13, wL g A j y + w3 g A y)
    · exact Enc.add (Enc.sum fun j => Enc.add (Enc.sum fun p => Enc.sum fun q => t.tm (by ps)) (Enc.sum fun p => t.tm (by ps))) (Enc.sum fun j => Enc.sum fun p => Enc.sum fun q => t.tm (by ps))
    --> h : ¬A < 3  ⊢ Enc θ (fun e s => 0) 0
    · intro s; /-> s : ℝ  ⊢ (1 - θ) * (fun e s => 0) 0 s + θ * (fun e s => 0) 1 s ≤ s * 0 -/ simp
  replace E := E 1
  --> E : (1 - θ) * etot A i 0 1 + θ * etot A i 1 1 ≤ 1 * …
  have a := mul_le_mul_of_nonneg_left (F.1 A hA i t.lt 0 (by simp)) (sub_nonneg.2 t.t1)
  --> a : ((1 - θ) * if i = 0 then ZZ A / rexp (lr A) else ZZ A / √(sg A (min (i + 0) (ng A)))) ≤ (1 - θ) * (etot A i 0 1 + off A)
  have b := mul_le_mul_of_nonneg_left (F.1 A hA i t.lt 1 (by simp)) t.t0
  --> b : (θ * if i = 0 then ZZ A / rexp (lr A) else ZZ A / √(sg A (min (i + 1) (ng A)))) ≤ θ * (etot A i 1 1 + off A)
  have rp := norm_sub_pos_iff.2 hy
  --> rp : 0 < ‖y - Rn g A‖
  generalize ‖y - Rn g A‖ = r at *
  --> r : ℝ;  t : At A i θ (r ^ 2);  rp : 0 < r  ⊢ ZZ A / r ≤ ZZ A * rexp (lr A) / 4 * (1 / r ^ 2) + …
  have zp : 0 < ZZ A := by ps
  have ep := exp_pos (lr A)
  --> ep : 0 < rexp (lr A)
  generalize exp (lr A) = e at *
  --> e : ℝ
  --> a : ((1 - θ) * if i = 0 then ZZ A / e else ZZ A / √(sg A (min (i + 0) (ng A)))) ≤ (1 - θ) * (etot A i 0 1 + off A)
  --> b : (θ * if i = 0 then ZZ A / e else ZZ A / √(sg A (min (i + 1) (ng A)))) ≤ θ * (etot A i 1 1 + off A)
  --> ep : 0 < e  ⊢ ZZ A / r ≤ ZZ A * e / 4 * (1 / r ^ 2) + …
  by_cases h : i = 0
  --> h : i = 0
  · rw [if_pos h] at a b
    --> a : (1 - θ) * (ZZ A / e) ≤ (1 - θ) * (etot A i 0 1 + off A)
    --> b : θ * (ZZ A / e) ≤ θ * (etot A i 1 1 + off A)
    have : ZZ A*e/4*(1/r^2) + ZZ A/e - ZZ A/r = ZZ A*(e-2*r)^2/(4*e*r^2) := by field
    have : 0 ≤ ZZ A*(e-2*r)^2/(4*e*r^2) := by positivity
    linarith
  --> h : ¬i = 0
  rw [if_neg h] at a b
  --> a : (1 - θ) * (ZZ A / √(sg A (min (i + 0) (ng A)))) ≤ (1 - θ) * (etot A i 0 1 + off A)
  --> b : θ * (ZZ A / √(sg A (min (i + 1) (ng A)))) ≤ θ * (etot A i 1 1 + off A)
  have il := Nat.le_of_lt_succ t.lt
  --> il : i ≤ ng A
  have sp : 0 < sg A i := by
    obtain ⟨k, rfl⟩ := Nat.exists_eq_succ_of_ne_zero h
    --> k : ℕ;  E : (1 - θ) * etot A k.succ 0 1 + θ * etot A k.succ 1 1 ≤ …;  t : At A k.succ θ (r ^ 2)
    --> a : (1 - θ) * (ZZ A / √(sg A (min (k.succ + 0) (ng A)))) ≤ (1 - θ) * (etot A k.succ 0 1 + off A)
    --> b : θ * (ZZ A / √(sg A (min (k.succ + 1) (ng A)))) ≤ θ * (etot A k.succ 1 1 + off A);  h : ¬k.succ = 0
    --> il : k.succ ≤ ng A  ⊢ 0 < sg A k.succ
    exact (sg_nn F0 (by omega) (by omega)).trans_lt ((F0.1 A (by omega)).2 k il)
  have up := sqrt_pos.2 sp
  --> up : 0 < √(sg A i)
  have : 0 ≤ ZZ A*e/4*(1/r^2) := by positivity
  rw [add_zero, min_eq_left il] at a
  --> a : (1 - θ) * (ZZ A / √(sg A i)) ≤ (1 - θ) * (etot A i 0 1 + off A)
  by_cases k : i < ng A
  --> k : i < ng A
  · rw [min_eq_left k] at b
    --> b : θ * (ZZ A / √(sg A (i + 1))) ≤ θ * (etot A i 1 1 + off A)
    obtain ⟨l, q⟩ := t.eq k
    --> l : r ^ 2 ≤ sg A (i + 1);  q : r ^ 2 = sg A i + θ * (sg A (i + 1) - sg A i)
    have T (s) (h : 0 < s) : ZZ A/r + ZZ A/(2*r^3)*(r^2-s) ≤ ZZ A/√s := by
      have := sqrt_pos.2 h
      --> this : 0 < √s
      nth_rw 1 [← sq_sqrt h.le]; generalize √s = u at *
      --> u : ℝ;  this : 0 < u  ⊢ ZZ A / r + ZZ A / (2 * r ^ 3) * (r ^ 2 - u ^ 2) ≤ ZZ A / u
      exact sub_nonneg.1 ((show 0 ≤ ZZ A*(r-u)^2*(2*r+u)/(2*r^3*u) by positivity).trans_eq (by field))
    linarith [mul_le_mul_of_nonneg_left (T _ sp) (sub_nonneg.2 t.t1), mul_le_mul_of_nonneg_left (T _ ((pow_pos rp 2).trans_le l)) t.t0, congrArg (fun s => ZZ A/(2*r^3)*s) q]
  --> k : ¬i < ng A
  · rw [min_eq_right (by omega), show ng A = i by omega] at b
    --> b : θ * (ZZ A / √(sg A i)) ≤ θ * (etot A i 1 1 + off A)
    have : ZZ A/r ≤ ZZ A/√(sg A i) := div_le_div_of_nonneg_left zp.le up (sqrt_le_iff.2 ⟨rp.le, t.ge⟩)
    linarith
def se := ∑ j ∈ range 28, cc j / 2
def Cl (g : ℕ) (I J : Finset (Fin 21)) (x : Config 21) := ∑ i ∈ I, (v1 g (x i) - se) - Ec g + ∑ A ∈ range 3, (Pay g A I x + ∑ i ∈ I, UU g A J x (x i))
theorem clas (F0 : Rad.Facts) (F : Pot.Facts) {I J} (d : Disjoint I J) (u : I ∪ J = univ) {x : Config 21} (hx : ∀ i j, i ≠ j → x i ≠ x j) :
    Cl g I J x + Cl g J I x ≤ ∑ i, ∑ k ∈ Iio i, 1/‖x i - x k‖ := by
  have e (I J) : Cl g I J x = ∑ j ∈ range 28, LP j I x (fun _ => 1) (fun _ => 0) (mg g j) + ∑ A ∈ range 3, ∑ j ∈ range 13, LA g A j I x + ∑ A ∈ range 3, ∑ j ∈ range 13, ∑ i ∈ I, Uj g A j J x (x i) := by
    simp only [LA_eq, LG_eq, Cl, v1, se, Ec, UU, sum_add_distrib, sum_sub_distrib, sum_comm (s := I)]; ring
  --> e : ∀ (I J : Finset (Fin 21)), Cl g I J x = ∑ j ∈ range 28, LP j I x (fun x => 1) (fun x => 0) (mg g j) + ∑ A ∈ range 3, ∑ j ∈ range 13, LA g A j I x + ∑ A ∈ range 3, ∑ j ∈ range 13, ∑ i ∈ I, Uj g A j J x (x i)
  have a : ∑ j ∈ range 28, (LP j I x (fun _ => 1) (fun _ => 0) (mg g j) + LP j J x (fun _ => 1) (fun _ => 0) (mg g j)) ≤ ∑ j ∈ range 28, PT j I J x :=
    sum_le_sum fun j _ => (le_Bq (by fp) (by fp) mg_t.rapid (by simp)).trans (Bq_le d (by fp) (by fp) (by simp) (by simp))
  --> a : ∑ j ∈ range 28, (LP j I x (fun x => 1) (fun x => 0) (mg g j) + LP j J x (fun x => 1) (fun x => 0) (mg g j)) ≤ ∑ j ∈ range 28, PT j I J x
  have b := sum_le_sum fun j h => locs (g := g) (x := x) F0 (mem_range.1 h) d
  --> b : ∑ i ∈ range 13, ∑ A ∈ range 3, (LA g A i I x + LA g A i J x + ∑ i_1 ∈ I, Uj g A i J x (x i_1) + ∑ i_1 ∈ J, Uj g A i I x (x i_1)) ≤ ∑ i ∈ range 13, PT (28 + i) I J x
  have c : ∑ j ∈ range (28+13), PT j I J x ≤ ∑ i, ∑ k ∈ Iio i, 1/‖x i - x k‖ := by
    have p (j) : PT j I J x = ∑ i, ∑ k ∈ Iio i, cc j * G (tt j) (x k) (x i) := by
      have s : PP j univ univ x = PP j I I x + PP j J I x + (PP j I J x + PP j J J x) := by
        simp only [PP, ← filter_ne', sum_filter, ← u, sum_union d, sum_add_distrib]; ring
      have q : PP j univ univ x = ∑ i, ∑ k ∈ Iio i, cc j * G (tt j) (x k) (x i) + ∑ i, ∑ k ∈ Ioi i, cc j * G (tt j) (x i) (x k) := by
        rw [← sum_add_distrib]; refine sum_congr rfl fun i _ => ?_
        --> i : Fin 21;  x✝ : i ∈ univ  ⊢ ∑ k ∈ univ.erase i, cc j * G (tt j) (x i) (x k) = … + …
        simp only [G_comm _ _ (x i)]; rw [← sum_union (disjoint_Ioi_Iio i).symm]; congr 1; ext k; /-> k : Fin 21  ⊢ k ∈ univ.erase i ↔ k ∈ Iio i ∪ Ioi i -/ simp
      rw [sum_comm' (t := fun i => Ioi i) (t' := univ) (s' := fun k => Iio k) (by simp)] at q
      --> q : PP j univ univ x = ∑ i, ∑ k < i, cc j * G (tt j) (x k) (x i) + ∑ y, ∑ x_1 < y, cc j * G (tt j) (x x_1) (x y)
      rw [PP_c d] at s; rw [PT]; /-> s : PP j univ univ x = PP j I I x + PP j I J x + (PP j I J x + PP j J J x)  ⊢ PP j I I x / 2 + PP j J J x / 2 + 1 * PP j I J x = ∑ i, ∑ k < i, cc j * G (tt j) (x k) (x i) -/ linarith
    simp only [p, sum_comm (s := range (28+13))]
    --> ⊢ ∑ x_1, ∑ y < x_1, ∑ x_2 ∈ range (28 + 13), cc x_2 * G (tt x_2) (x y) (x x_1) ≤ ∑ i, ∑ k < i, 1 / ‖x i - x k‖
    exact sum_le_sum fun i _ => sum_le_sum fun k h => ladder F (norm_sub_pos_iff.2 (hx _ _ (mem_Iio.1 h).ne'))
  rw [sum_range_add] at c; rw [sum_comm] at b; simp only [sum_add_distrib] at a b
  --> c : ∑ x_1 ∈ range 28, PT x_1 I J x + ∑ x_1 ∈ range 13, PT (28 + x_1) I J x ≤ ∑ i, ∑ k < i, 1 / ‖x i - x k‖
  --> a : ∑ x_1 ∈ range 28, LP x_1 I x (fun x => 1) (fun x => 0) (mg g x_1) + ∑ x_1 ∈ range 28, LP x_1 J x (fun x => 1) (fun x => 0) (mg g x_1) ≤ ∑ j ∈ range 28, PT j I J x
  --> b : ∑ x_1 ∈ range 3, ∑ x_2 ∈ range 13, LA g x_1 x_2 I x + ∑ x_1 ∈ range 3, ∑ x_2 ∈ range 13, LA g x_1 x_2 J x + ∑ x_1 ∈ range 3, ∑ x_2 ∈ range 13, ∑ i ∈ I, Uj g x_1 x_2 J x (x i) + ∑ x_1 ∈ range 3, ∑ x_2 ∈ range 13, ∑ i ∈ J, Uj g x_1 x_2 I x (x i) ≤ ∑ i ∈ range 13, PT (28 + i) I J x
  rw [e, e]; /-> ⊢ ∑ j ∈ range 28, LP j I x (fun x => 1) (fun x => 0) (mg g j) + ∑ A ∈ range 3, ∑ j ∈ range 13, LA g A j I x + ∑ A ∈ range 3, ∑ j ∈ range 13, ∑ i ∈ I, Uj g A j J x (x i) + (∑ j ∈ range 28, LP j J x (fun x => 1) (fun x => 0) (mg g j) + ∑ A ∈ range 3, ∑ j ∈ range 13, LA g A j J x + ∑ A ∈ range 3, ∑ j ∈ range 13, ∑ i ∈ J, Uj g A j I x (x i)) ≤ ∑ i, ∑ k < i, 1 / ‖x i - x k‖ -/ linarith
end W
end
end

-- Module Dual
section
noncomputable section
namespace W
open QM Real Finset
theorem wk1 (k : Fin 3) : Weight fun x : Space => -(x k / ‖x‖ * (1/‖x‖^2)) := by
  have hs : Slow fun x : Space => x k / ‖x‖ := .of_bounded (by fun_prop) 1 fun x => by
    --> x : Space  ⊢ |x.ofLp k / ‖x‖| ≤ 1
    rw [abs_div, abs_norm]; /-> ⊢ |x.ofLp k| / ‖x‖ ≤ 1 -/ exact div_le_one_of_le₀ (PiLp.norm_apply_le x k) (norm_nonneg _)
  have : Weight fun x : Space => 1/‖x‖^2 := by fun_prop
  simpa only [mul_comm] using (this.mul_slow hs).neg
theorem wk (k : Fin 3) : WeakDeriv (unit k) (fun x : Space => 1/‖x‖) fun x => -(x k / ‖x‖ * (1/‖x‖^2)) := by
  refine .of_lines (by fun_prop) (wk1 k) ?_
  --> ⊢ ∀ᵐ (x : Space), (Continuous fun t => 1 / ‖x + t • unit k‖) ∧ {t | ¬HasDerivAt (fun t => 1 / ‖x + t • unit k‖) (-((x + t • unit k).ofLp k / ‖x + t • unit k‖ * (1 / ‖x + t • unit k‖ ^ 2))) t}.Countable
  filter_upwards [ae_line_misses (.id ℝ Space) Function.surjective_id 0 (unit k)] with y hx
  --> y : Space;  hx : ∀ (t : ℝ), (ContinuousLinearMap.id ℝ Space) (y + t • unit k) ≠ 0
  --> ⊢ (Continuous fun t => 1 / ‖y + t • unit k‖) ∧ {t | ¬HasDerivAt (fun t => 1 / ‖y + t • unit k‖) (-((y + t • unit k).ofLp k / ‖y + t • unit k‖ * (1 / ‖y + t • unit k‖ ^ 2))) t}.Countable
  have hr (t : ℝ) : 0 < ‖y + t • unit k‖ := norm_pos_iff.2 (hx t)
  refine ⟨Continuous.div₀ (by fun_prop) (by fun_prop) fun t => (hr t).ne', Set.countable_empty.mono fun t ht => ht ?_⟩
  --> t : ℝ
  --> ht : t ∈ {t | ¬HasDerivAt (fun t => 1 / ‖y + t • unit k‖) (-((y + t • unit k).ofLp k / ‖y + t • unit k‖ * (1 / ‖y + t • unit k‖ ^ 2))) t}
  --> ⊢ HasDerivAt (fun t => 1 / ‖y + t • unit k‖) (-((y + t • unit k).ofLp k / ‖y + t • unit k‖ * (1 / ‖y + t • unit k‖ ^ 2))) t
  have hn := ((((hasDerivAt_id' t).const_add (y k)).fun_pow 2).add_const (‖y‖ ^ 2 - y k ^ 2)).sqrt
      (Hardy.norm_line y k t ▸ (pow_pos (hr t) 2).ne')
  --> hn : HasDerivAt (fun y_1 => √((y.ofLp k + y_1) ^ 2 + (‖y‖ ^ 2 - y.ofLp k ^ 2))) (↑2 * (y.ofLp k + t) ^ (2 - 1) * 1 / (2 * √((y.ofLp k + t) ^ 2 + (‖y‖ ^ 2 - y.ofLp k ^ 2)))) t
  simp only [← Hardy.norm_line, Real.sqrt_sq (norm_nonneg _)] at hn
  --> hn : HasDerivAt (fun y_1 => ‖y + y_1 • unit k‖) (↑2 * (y.ofLp k + t) ^ (2 - 1) * 1 / (2 * ‖y + t • unit k‖)) t
  refine ((hasDerivAt_const t (1:ℝ)).fun_div hn (hr t).ne').congr_deriv ?_
  --> ⊢ (0 * ‖y + t • unit k‖ - 1 * (↑2 * (y.ofLp k + t) ^ (2 - 1) * 1 / (2 * ‖y + t • unit k‖))) / ‖y + t • unit k‖ ^ 2 = -…
  have hk : (y + t • unit k) k = y k + t := by simp [unit]
  have := hr t
  --> this : 0 < ‖y + t • unit k‖
  simp only [hk]; /-> ⊢ … = -((y.ofLp k + t) / ‖y + t • unit k‖ * (1 / ‖y + t • unit k‖ ^ 2)) -/ field
theorem fund0 {f : Space → ℝ} (hf : Test f) : ∫ x, 1/‖x‖ * lap f x = -(4*π) * f 0 := …  -- left out, as it's proved elsewhere
theorem fund {f : Space → ℝ} (hf : Test f) (x) : ∫ y, lap f y / ‖x-y‖ = -(4*π) * f x := by
  have := fund0 (f := fun y => f (y+x)) ⟨hf.smooth.comp (by fun_prop), hf.compact.comp_homeomorph (Homeomorph.addRight x)⟩
  have e (v) (f : Space → ℝ) : pd v (fun y => f (y+x)) = fun y => pd v f (y+x) := by
    ext y; simp [pd, fderiv_comp_add_right]
  rw [← integral_add_right_eq_self _ x]
  simpa [lap, e, div_eq_inv_mul] using this
theorem dual {f ρ : Space → ℝ} (hf : Trial f) (hρ : Rapid ρ) : 2 * ∫ x, ρ x * f x ≤ Co ρ ρ / (2*π) + Tk f f := by
  obtain ⟨F, hF⟩ := hf.exists_approximates
  --> F : ℕ → Space → ℝ;  hF : Approximates F f
  refine le_of_tendsto_of_tendsto' ((hF.value.integral_mul hρ.weight).const_mul 2) ((hF.tendsto_form₁ hF (Weight.const 0)).const_add _) fun n => ?_
  --> n : ℕ  ⊢ 2 * ∫ (x : Space), ρ x * F n x ≤ Co ρ ρ / (2 * π) + form₁ (fun x => 0) (F n) (F n)
  have t := hF.test n
  --> t : Test (F n)
  generalize F n = u at t
  --> u : Space → ℝ;  t : Test u
  --> ⊢ 2 * ∫ (x : Space), ρ x * u x ≤ Co ρ ρ / (2 * π) + form₁ (fun x => 0) u u
  have := coulomb_tangent_le hρ (g := fun y => (-1/(2:ℝ)) * lap u y) (by fun_prop)
  --> this : (2 * ∫ (x : Space) (y : Space), ρ x * (-1 / 2 * lap u y) / ‖x - y‖) - ∫ (x : Space) (y : Space), -1 / 2 * lap u x * (-1 / 2 * lap u y) / ‖x - y‖ ≤ ∫ (x : Space) (y : Space), ρ x * ρ y / ‖x - y‖
  have e (c : ℝ) (x) : ∫ y, c * (-1/2 * lap u y) / ‖x-y‖ = 2*π*(c * u x) := by
    simp only [mul_div_assoc, integral_const_mul, fund t]; /-> ⊢ c * (-1 / 2 * (-(4 * π) * u x)) = 2 * π * (c * u x) -/ ring
  simp only [e] at this
  --> this : (2 * ∫ (x : Space), 2 * π * (ρ x * u x)) - ∫ (x : Space), 2 * π * (-1 / 2 * lap u x * u x) ≤ …
  simp only [mul_assoc, integral_const_mul] at this
  --> this : 2 * (2 * (π * ∫ (a : Space), ρ a * u a)) - 2 * (π * (-1 / 2 * ∫ (a : Space), lap u a * u a)) ≤ …
  have k : ∫ x, lap u x * u x = -∫ x, gradSq u x := by
    simp only [lap, gradSq, sum_mul]; isplit
    --> ⊢ ∑ i, ∫ (a : Space), pd (unit i) (pd (unit i) u) a * u a = -∑ i, ∫ (a : Space), pd (unit i) u a ^ 2
    rw [← sum_neg_distrib]; refine sum_congr rfl fun k _ => ?_
    --> k : Fin 3;  x✝ : k ∈ univ
    --> ⊢ ∫ (a : Space), pd (unit k) (pd (unit k) u) a * u a = -∫ (a : Space), pd (unit k) u a ^ 2
    simp only [sq]; /-> ⊢ ∫ (a : Space), pd (unit k) (pd (unit k) u) a * u a = -∫ (a : Space), pd (unit k) u a * pd (unit k) u a -/ rw [by_parts (t.pd _).tempered t.trial, neg_neg]
  change _ ≤ _ + Tk u u
  --> ⊢ 2 * ∫ (x : Space), ρ x * u x ≤ Co ρ ρ / (2 * π) + Tk u u
  rw [Tk_self, ← sub_le_iff_le_add, le_div_iff₀ (by positivity), Co]; rw [k] at this; /-> this : … - 2 * (π * (-1 / 2 * -∫ (x : Space), gradSq u x)) ≤ …  ⊢ ((2 * ∫ (x : Space), ρ x * u x) - (∫ (x : Space), gradSq u x) / 2) * (2 * π) ≤ ∫ (x : Space) (y : Space), ρ x * ρ y / ‖x - y‖ -/ linarith
theorem Tk_add {f g w : Space → ℝ} (t : ℝ) (hf : Trial f) (hg : Trial g) (hw : Trial w) :
    Tk (fun x => f x + t * g x) w = Tk f w + t * Tk g w := by
  unfold Tk; /-> ⊢ form₁ (fun x => 0) (fun x => f x + t * g x) w = form₁ (fun x => 0) f w + t * form₁ (fun x => 0) g w -/ rw [form₁_add (by fp) hf (by fp) hw, form₁_const_mul]
theorem Tk_sq {f g : Space → ℝ} (t : ℝ) (hf : Trial f) (hg : Trial g) :
    Tk (fun x => f x + t * g x) (fun x => f x + t * g x) = Tk f f + 2*t * Tk f g + t^2 * Tk g g := by
  rw [Tk_add t hf hg (by fp), Tk_comm f, Tk_comm g, Tk_add t hf hg hf, Tk_add t hf hg hg, Tk_comm g f]; /-> ⊢ Tk f f + t * Tk f g + t * (Tk f g + t * Tk g g) = Tk f f + 2 * t * Tk f g + t ^ 2 * Tk g g -/ ring
theorem proj {p : ℕ → Space → ℝ} (hp : ∀ i, Trial (p i)) (n : ℕ) : ∀ f, Trial f → ∃ (c : ℕ → ℝ) (w : Space → ℝ), Trial w ∧
    (∀ x, f x = ∑ i ∈ range n, c i * p i x + w x) ∧ ∀ i < n, Tk (p i) w = 0 := by
  induction n with
  --> ⊢ ∀ (f : Space → ℝ), Trial f → ∃ c w, Trial w ∧ (∀ (x : Space), f x = ∑ i ∈ range 0, c i * p i x + w x) ∧ ∀ i < 0, Tk (p i) w = 0
  | zero => exact fun f h => ⟨0, f, h, by simp, by simp⟩
  | succ n ih =>
    --> ih : ∀ (f : Space → ℝ), Trial f → ∃ c w, Trial w ∧ (∀ (x : Space), f x = ∑ i ∈ range n, c i * p i x + w x) ∧ ∀ i < n, Tk (p i) w = 0
    --> ⊢ ∀ (f : Space → ℝ), Trial f → ∃ c w, Trial w ∧ (∀ (x : Space), f x = ∑ i ∈ range (n + 1), c i * p i x + w x) ∧ ∀ i < n + 1, Tk (p i) w = 0
    intro f hf
    --> f : Space → ℝ;  hf : Trial f
    obtain ⟨c, w, hw, e, o⟩ := ih f hf
    --> c : ℕ → ℝ;  w : Space → ℝ;  hw : Trial w;  e : ∀ (x : Space), f x = ∑ i ∈ range n, c i * p i x + w x
    --> o : ∀ i < n, Tk (p i) w = 0
    obtain ⟨d, v, hv, e', o'⟩ := ih _ (hp n)
    --> d : ℕ → ℝ;  v : Space → ℝ;  hv : Trial v
    --> e' : ∀ (x : Space), p n x = ∑ i ∈ range n, d i * p i x + v x;  o' : ∀ i < n, Tk (p i) v = 0
    obtain ⟨t, ht⟩ : ∃ t, Tk w v + t * Tk v v = 0 := by
      by_cases z : Tk v v = 0
      --> z : Tk v v = 0
      · have : Tk w v ^ 2 ≤ Tk w w * Tk v v := (isL2Form_form₁ (Weight.const 0)).toIsForm.sq_le (fun f _ => Tk_nn f) hw hv
        exact ⟨0, by simpa [z] using this⟩
      --> z : ¬Tk v v = 0
      · exact ⟨-Tk w v / Tk v v, by field⟩
    have O (i) (h : i < n) : Tk (p i) (fun x => w x + t * v x) = 0 := by
      rw [Tk_comm, Tk_add t hw hv (hp i), Tk_comm w, Tk_comm v, o i h, o' i h]; /-> ⊢ 0 + t * 0 = 0 -/ simp
    refine ⟨fun i => if i < n then c i + t * d i else -t, fun x => w x + t * v x, by fp, fun x => ?_, fun i h => ?_⟩
    --> x : Space
    --> ⊢ f x = ∑ i ∈ range (n + 1), (fun i => if i < n then c i + t * d i else -t) i * p i x + (fun x => w x + t * v x) x
    · rw [sum_range_succ, sum_congr rfl (g := fun i => c i * p i x + t * (d i * p i x)) fun i h => by simp [mem_range.1 h]; /-> i : ℕ;  h : i ∈ range n  ⊢ (c i + t * d i) * p i x = c i * p i x + t * (d i * p i x) -/ ring]
      --> ⊢ f x = ∑ i ∈ range n, (c i * p i x + t * (d i * p i x)) + … n * p n x + (fun x => w x + t * v x) x
      simp [sum_add_distrib, ← mul_sum, e, e']; /-> ⊢ ∑ i ∈ range n, c i * p i x + w x = ∑ i ∈ range n, c i * p i x + t * ∑ i ∈ range n, d i * p i x + -(t * (∑ i ∈ range n, d i * p i x + v x)) + (w x + t * v x) -/ ring
    --> i : ℕ;  h : i < n + 1  ⊢ (Tk (p i) fun x => w x + t * v x) = 0
    · rcases Nat.lt_succ_iff_lt_or_eq.1 h with h | rfl
      --> h : i < n
      · exact O i h
      --> ih : ∀ (f : Space → ℝ), Trial f → ∃ c w, Trial w ∧ (∀ (x : Space), f x = ∑ i ∈ range i, c i * p i x + w x) ∧ ∀ i_1 < i, Tk (p i_1) w = 0
      --> e : ∀ (x : Space), f x = ∑ i ∈ range i, c i * p i x + w x;  o : ∀ i_1 < i, Tk (p i_1) w = 0
      --> e' : ∀ (x : Space), p i x = ∑ i ∈ range i, d i * p i x + v x;  o' : ∀ i_1 < i, Tk (p i_1) v = 0
      --> O : ∀ i_1 < i, (Tk (p i_1) fun x => w x + t * v x) = 0;  h : i < i + 1
      rw [show p i = fun x => ∑ j ∈ range i, d j * p j x + 1 * v x by ext x; simp [e'], Tk_add 1 (by fp) hv (by fp), Tk_lin _ _ hp (by fp),
        sum_eq_zero fun j h => by rw [O j (mem_range.1 h), mul_zero], Tk_comm, Tk_add t hw hv hv, ht]; /-> ⊢ 0 + 1 * 0 = 0 -/ simp
end W
end
end

-- Module Count
def Count.Facts : Prop :=
  (∀ «A» : ℕ, «A» < (4 : ℕ) → (∀ «l» : ℕ, «l» < (7 : ℕ) → (∀ «i» : ℕ, «i» < (Numerics.«ng» (5 : ℕ)) → (((0 : ℝ) ≤ (Numerics.«ric» «A» «l» «i» (Numerics.«rr» «i») (Numerics.«za» «A» «l» «i»))) ∧ ((0 : ℝ) ≤ (Numerics.«ric» «A» «l» «i» (Numerics.«rr» («i» + (1 : ℕ))) … (the rest restates the numerics in Lean)
section
noncomputable section
namespace W
open QM Real Finset Numerics
theorem ricc {R w : ℝ → ℝ} (hR : Test R) (hw : Continuous w) {a b z m : ℝ} (ab : a ≤ b)
    (h : ∀ r ∈ Set.Icc a b, (z+m*(r-a)) + (z+m*(r-a))^2 + r*m ≤ w r) :
    b*(z+m*(b-a))*R b^2 - a*z*R a^2 ≤ ∫ r in a..b, r^2 * deriv R r^2 + w r * R r^2 := by
  have c := hR.continuous
  --> c : Continuous R
  have c' := hR.smooth.continuous_deriv (by simp)
  --> c' : Continuous (deriv R)
  have D (r) := ((hasDerivAt_id' r).fun_mul ((((hasDerivAt_id' r).sub_const a).const_mul m).const_add z)).fun_mul ((hR.differentiable r).hasDerivAt.fun_pow 2)
  --> D : ∀ (r : ℝ), HasDerivAt (fun i => i * (z + m * (i - a)) * R i ^ 2) ((1 * (z + m * (r - a)) + r * (m * 1)) * R r ^ 2 + r * (z + m * (r - a)) * (↑2 * R r ^ (2 - 1) * deriv R r)) r
  have := intervalIntegral.sub_le_integral_of_hasDeriv_right_of_le (φ := fun r => r^2 * deriv R r^2 + w r * R r^2) ab (fun r _ => (D r).continuousAt.continuousWithinAt) (fun r _ => (D r).hasDerivWithinAt)
    (Continuous.integrableOn_Icc (by fun_prop)) fun r hr => by
      --> r : ℝ;  hr : r ∈ Set.Ioo a b
      --> ⊢ (1 * (z + m * (r - a)) + r * (m * 1)) * R r ^ 2 + r * (z + m * (r - a)) * (↑2 * R r ^ (2 - 1) * deriv R r) ≤ …
      norm_num
      --> ⊢ (z + m * (r - a) + r * m) * R r ^ 2 + r * (z + m * (r - a)) * (2 * R r * deriv R r) ≤ …
      linarith [mul_le_mul_of_nonneg_right (h r ⟨hr.1.le, hr.2.le⟩) (sq_nonneg (R r)), sq_nonneg (r * deriv R r - (z+m*(r-a))*R r)]
  --> this : b * (z + m * (b - a)) * R b ^ 2 - a * (z + m * (a - a)) * R a ^ 2 ≤ ∫ (y : ℝ) in a..b, y ^ 2 * deriv R y ^ 2 + w y * R y ^ 2
  simpa using this
def Vr (A : ℕ) (r : ℝ) := ∑ p ∈ range 27, vc A p * exp (-va A p * r^2)
theorem radial (F0 : Rad.Facts) (F : Count.Facts) {A l} (hA : A < 4) (hl : l < 7) {R : ℝ → ℝ} (hR : Test R)
    (nd : ∀ i < ng 5, zb A l i < za A l (i+1) → R (rr (i+1)) = 0) : 0 ≤ radialEnergy (fun _ => 1) (fun r => -Vr A r / th A) l R := by
  obtain ⟨f1, f2, f3, -⟩ := F
  --> f1 : ∀ A < 4, ∀ l < 7, ∀ i < ng 5, 0 ≤ ric A l i (rr i) (za A l i) ∧ 0 ≤ ric A l i (rr (i + 1)) (zb A l i)
  --> f2 : ∀ A < 4, ∀ l < 7, za A l (ng 5) = -0.5
  --> f3 : ∀ A < 4, 0 < th A ∧ ∑ p ∈ range 27, |vc A p| * (2 / va A p * rexp (-(va A p / 2) * sg 5 (ng 5))) ≤ th A / 8 ∧ nodes A 6 = 0 ∧ ∑ l ∈ range 6, (2 * l + 1) * nodes A l ≤ cnt A
  obtain ⟨tp, tl, -⟩ := f3 A hA
  --> tp : 0 < th A
  --> tl : ∑ p ∈ range 27, |vc A p| * (2 / va A p * rexp (-(va A p / 2) * sg 5 (ng 5))) ≤ th A / 8
  have c := hR.continuous
  --> c : Continuous R
  have c' := hR.smooth.continuous_deriv (by simp)
  --> c' : Continuous (deriv R)
  let w (r : ℝ) : ℝ := l*(l+1) - 2*(r^2*Vr A r)/th A
  have hw : Continuous w := by unfold w Vr; /-> ⊢ Continuous fun r => ↑l * (↑l + 1) - 2 * (r ^ 2 * ∑ p ∈ range 27, vc A p * rexp (-va A p * r ^ 2)) / th A -/ fun_prop
  let f (r : ℝ) := r^2 * deriv R r^2 + w r * R r^2
  have cf : Continuous f := by fun_prop
  have r0 (i) : 0 ≤ rr i := sqrt_nonneg _
  have r2 (i) (h : i ≤ ng 5) : rr i^2 = sg 5 i := sq_sqrt (sg_nn F0 (by simp) h)
  have I (i) (hi : i ≤ ng 5) : rr i * za A l i * R (rr i)^2 ≤ ∫ r in 0..rr i, f r := by
    induction i with
    --> hi : 0 ≤ ng 5  ⊢ rr 0 * za A l 0 * R (rr 0) ^ 2 ≤ ∫ (r : ℝ) in 0..rr 0, f r
    | zero => simp [rr, (F0.1 5 (by simp)).1]
    | succ i ih =>
      --> ih : i ≤ ng 5 → rr i * za A l i * R (rr i) ^ 2 ≤ ∫ (r : ℝ) in 0..rr i, f r;  hi : i + 1 ≤ ng 5
      --> ⊢ rr (i + 1) * za A l (i + 1) * R (rr (i + 1)) ^ 2 ≤ ∫ (r : ℝ) in 0..rr (i + 1), f r
      have lt : rr i < rr (i+1) := sqrt_lt_sqrt (sg_nn F0 (by simp) (by omega)) ((F0.1 5 (by simp)).2 i hi)
      obtain ⟨p, q⟩ := f1 A hA l hl i hi
      --> p : 0 ≤ ric A l i (rr i) (za A l i);  q : 0 ≤ ric A l i (rr (i + 1)) (zb A l i)
      unfold ric at p q
      --> p : 0 ≤ ↑l * (↑l + 1) - 2 * VW A i / th A - (za A l i + za A l i ^ 2 + rr i * ((zb A l i - za A l i) / (rr (i + 1) - rr i)))
      --> q : 0 ≤ ↑l * (↑l + 1) - 2 * VW A i / th A - (zb A l i + zb A l i ^ 2 + rr (i + 1) * ((zb A l i - za A l i) / (rr (i + 1) - rr i)))
      obtain ⟨m, hm⟩ : ∃ m, (zb A l i - za A l i)/(rr (i+1) - rr i) = m := ⟨_, rfl⟩
      have e : zb A l i = za A l i + m*(rr (i+1) - rr i) := by rw [← hm, div_mul_cancel₀ _ (sub_pos.2 lt).ne']; /-> ⊢ zb A l i = za A l i + (zb A l i - za A l i) -/ ring
      rw [hm] at p q
      --> q : 0 ≤ ↑l * (↑l + 1) - 2 * VW A i / th A - (zb A l i + zb A l i ^ 2 + rr (i + 1) * m)
      --> p : 0 ≤ ↑l * (↑l + 1) - 2 * VW A i / th A - (za A l i + za A l i ^ 2 + rr i * m)
      have K := ricc (z := za A l i) (m := m) hR hw lt.le fun r ⟨a, b⟩ => by
        --> r : ℝ;  x✝ : r ∈ Set.Icc (rr i) (rr (i + 1));  a : rr i ≤ r;  b : r ≤ rr (i + 1)
        --> ⊢ za A l i + m * (r - rr i) + (za A l i + m * (r - rr i)) ^ 2 + r * m ≤ w r
        have s1 : sg 5 i ≤ r^2 := by rw [← r2 i (by omega)]; /-> ⊢ rr i ^ 2 ≤ r ^ 2 -/ exact pow_le_pow_left₀ (r0 i) a 2
        have s2 : r^2 ≤ sg 5 (i+1) := by rw [← r2 _ hi]; /-> ⊢ r ^ 2 ≤ rr (i + 1) ^ 2 -/ exact pow_le_pow_left₀ ((r0 i).trans a) b 2
        have d := sub_pos.2 ((F0.1 5 (by simp)).2 i hi)
        --> d : 0 < sg 5 (i + 1) - sg 5 i
        have t : At 5 i ((r^2 - sg 5 i)/(sg 5 (i+1) - sg 5 i)) (r^2) := ⟨by omega, div_nonneg (by linarith) d.le, (div_le_one d).2 (by linarith), s1, fun _ => ⟨s2, by field⟩⟩
        have E : Enc _ (eV 5 A i) (Vr A r) := Enc.sum fun p => t.tm (by ps)
        --> E : Enc ((r ^ 2 - sg 5 i) / (sg 5 (i + 1) - sg 5 i)) (eV 5 A i) (Vr A r)
        have v : r^2 * Vr A r ≤ VW A i := (mul_le_mul_of_nonneg_left (le_max_of_le_right (t.bd E).2) (sq_nonneg r)).trans (mul_le_mul_of_nonneg_right s2 (le_max_left _ _))
        have v : 2*(r^2*Vr A r)/th A ≤ 2*VW A i/th A := by gcongr
        refine le_trans ?_ (sub_le_sub_left v _)
        --> ⊢ za A l i + m * (r - rr i) + (za A l i + m * (r - rr i)) ^ 2 + r * m ≤ ↑l * (↑l + 1) - 2 * VW A i / th A
        rw [e] at q
        --> q : 0 ≤ ↑l * (↑l + 1) - 2 * VW A i / th A - (za A l i + m * (rr (i + 1) - rr i) + (za A l i + m * (rr (i + 1) - rr i)) ^ 2 + rr (i + 1) * m)
        refine le_of_mul_le_mul_left ?_ (sub_pos.2 lt)
        --> ⊢ (rr (i + 1) - rr i) * (… + r * m) ≤ (rr (i + 1) - rr i) * (↑l * (↑l + 1) - 2 * VW A i / th A)
        linarith [mul_nonneg p (sub_nonneg.2 b), mul_nonneg q (sub_nonneg.2 a), mul_nonneg (mul_nonneg (mul_nonneg (sub_nonneg.2 a) (sub_nonneg.2 b)) (sub_pos.2 lt).le) (sq_nonneg m)]
      --> K : rr (i + 1) * (za A l i + m * (rr (i + 1) - rr i)) * R (rr (i + 1)) ^ 2 - rr i * za A l i * R (rr i) ^ 2 ≤ ∫ (r : ℝ) in rr i..rr (i + 1), r ^ 2 * deriv R r ^ 2 + w r * R r ^ 2
      rw [← e] at K
      --> K : rr (i + 1) * zb A l i * R (rr (i + 1)) ^ 2 - rr i * za A l i * R (rr i) ^ 2 ≤ …
      rw [← intervalIntegral.integral_add_adjacent_intervals (cf.intervalIntegrable 0 (rr i)) (cf.intervalIntegrable _ _)]
      --> ⊢ … ≤ (∫ (x : ℝ) in 0..rr i, f x) + ∫ (x : ℝ) in rr i..rr (i + 1), f x
      have : rr (i+1) * za A l (i+1) * R (rr (i+1))^2 ≤ rr (i+1) * zb A l i * R (rr (i+1))^2 := by
        rcases lt_or_ge (zb A l i) (za A l (i+1)) with h | h
        --> h : zb A l i < za A l (i + 1)
        · simp [nd i hi h]
        --> h : za A l (i + 1) ≤ zb A l i
        · have := r0 (i+1); /-> this : 0 ≤ rr (i + 1) -/ gcongr
      linarith [ih (by omega)]
  have cs : HasCompactSupport f := by
    have := (hR.compact.deriv.mul_left (f := fun r => r^2 * deriv R r)).add (hR.compact.mul_left (f := fun r => w r * R r))
    --> this : HasCompactSupport ((fun r => r ^ 2 * deriv R r) * deriv R + (fun r => w r * R r) * R)
    exact (congrArg HasCompactSupport (by ext r; simp [f]; ring)).mp this
  have P : 0 ≤ ∫ r in Set.Ioi 0, f r := by
    refine ge_of_tendsto (intervalIntegral_tendsto_integral_Ioi 0 (cf.integrable_of_hasCompactSupport cs).integrableOn Filter.tendsto_id) ?_
    --> ⊢ ∀ᶠ (c : ℝ) in Filter.atTop, 0 ≤ ∫ (x : ℝ) in 0..id c, f x
    obtain ⟨B, -, hB⟩ := hR.compact.exists_pos_le_norm
    --> B : ℝ;  hB : ∀ (x : ℝ), B ≤ ‖x‖ → R x = 0
    filter_upwards [Filter.eventually_ge_atTop B, Filter.eventually_ge_atTop (rr (ng 5))] with b h1 h2
    --> b : ℝ;  h1 : B ≤ b;  h2 : rr (ng 5) ≤ b  ⊢ 0 ≤ ∫ (x : ℝ) in 0..id b, f x
    have K := ricc (z := za A l (ng 5)) (m := 0) hR hw h2 fun r ⟨a, _⟩ => by
      --> r : ℝ;  x✝ : r ∈ Set.Icc (rr (ng 5)) b;  a : rr (ng 5) ≤ r;  right✝ : r ≤ b
      --> ⊢ za A l (ng 5) + 0 * (r - rr (ng 5)) + (za A l (ng 5) + 0 * (r - rr (ng 5))) ^ 2 + r * 0 ≤ w r
      have s1 : sg 5 (ng 5) ≤ r^2 := by rw [← r2 _ le_rfl]; /-> ⊢ rr (ng 5) ^ 2 ≤ r ^ 2 -/ exact pow_le_pow_left₀ (r0 _) a 2
      have : r^2 * Vr A r ≤ th A/8 := by
        refine le_trans ?_ tl
        --> ⊢ r ^ 2 * Vr A r ≤ ∑ p ∈ range 27, |vc A p| * (2 / va A p * rexp (-(va A p / 2) * sg 5 (ng 5)))
        rw [Vr, mul_sum]; refine sum_le_sum fun p _ => ?_
        --> p : ℕ;  x✝ : p ∈ range 27
        --> ⊢ r ^ 2 * (vc A p * rexp (-va A p * r ^ 2)) ≤ |vc A p| * (2 / va A p * rexp (-(va A p / 2) * sg 5 (ng 5)))
        have vp : 0 < va A p := by ps
        rw [mul_left_comm]; refine mul_le_mul (le_abs_self _) ?_ (by positivity) (abs_nonneg _)
        --> ⊢ r ^ 2 * rexp (-va A p * r ^ 2) ≤ 2 / va A p * rexp (-(va A p / 2) * sg 5 (ng 5))
        rw [show -va A p * r^2 = -(va A p/2)*r^2 + -(va A p/2)*r^2 by ring, exp_add, ← mul_assoc]
        --> ⊢ r ^ 2 * rexp (-(va A p / 2) * r ^ 2) * rexp (-(va A p / 2) * r ^ 2) ≤ …
        exact mul_le_mul ((xexp (half_pos vp) _).trans_eq (by simp)) (exp_le_exp.2 (by nlinarith)) (by positivity) (by positivity)
      have : 2*(r^2*Vr A r)/th A ≤ 1/4 := by rw [div_le_iff₀ tp]; /-> ⊢ 2 * (r ^ 2 * Vr A r) ≤ 1 / 4 * th A -/ linarith
      have : (0:ℝ) ≤ l*(l+1) := by positivity
      simp only [f2 A hA l hl, w]; /-> ⊢ -0.5 + 0 * (r - rr (ng 5)) + (-0.5 + 0 * (r - rr (ng 5))) ^ 2 + r * 0 ≤ ↑l * (↑l + 1) - 2 * (r ^ 2 * Vr A r) / th A -/ linarith
    --> K : b * (za A l (ng 5) + 0 * (b - rr (ng 5))) * R b ^ 2 - rr (ng 5) * za A l (ng 5) * R (rr (ng 5)) ^ 2 ≤ ∫ (r : ℝ) in rr (ng 5)..b, r ^ 2 * deriv R r ^ 2 + w r * R r ^ 2
    rw [hB b (h1.trans (le_abs_self b))] at K
    --> K : … * 0 ^ 2 - … ≤ …
    rw [id, ← intervalIntegral.integral_add_adjacent_intervals (cf.intervalIntegrable 0 (rr (ng 5))) (cf.intervalIntegrable _ _)]
    --> ⊢ 0 ≤ (∫ (x : ℝ) in 0..rr (ng 5), f x) + ∫ (x : ℝ) in rr (ng 5)..b, f x
    linarith [I _ le_rfl]
  refine (div_nonneg P zero_le_two).trans_eq ?_
  --> ⊢ (∫ (r : ℝ) in Set.Ioi 0, f r) / 2 = radialEnergy (fun x => 1) (fun r => -Vr A r / th A) l R
  rw [← integral_div, radialEnergy]; congr 1; ext r; simp only [f, w]; /-> r : ℝ  ⊢ (r ^ 2 * deriv R r ^ 2 + (↑l * (↑l + 1) - 2 * (r ^ 2 * Vr A r) / th A) * R r ^ 2) / 2 = 1 * ((r ^ 2 * deriv R r ^ 2 + ↑l * (↑l + 1) * R r ^ 2) / 2) + r ^ 2 * (-Vr A r / th A) * R r ^ 2 -/ ring
theorem count (F0 : Rad.Facts) (F : Count.Facts) (g) {A} (hA : A < 4) :
    IndexLE Trial (fun f => form₁ (fun x => -VV g A x / th A) f f) (cnt A) := by
  obtain ⟨tp, -, n6, ns⟩ := F.2.2.1 A hA
  --> tp : 0 < th A;  n6 : nodes A 6 = 0;  ns : ∑ l ∈ range 6, (2 * l + 1) * nodes A l ≤ cnt A
  suffices h : FewBelow Test (form₁ fun x => -VV g A x / th A) 0 (cnt A) by
    --> h : FewBelow Test (form₁ fun x => -VV g A x / th A) 0 (cnt A)
    simpa [FewBelow] using fewBelow_trial (by fp) h
  have cv : Continuous fun r => -Vr A r / th A := by unfold Vr; /-> ⊢ Continuous fun r => (-∑ p ∈ range 27, vc A p * rexp (-va A p * r ^ 2)) / th A -/ fun_prop
  refine IndexLE.of_conditions (isL2Form_form₁ (Weight.const 0)).test.toIsForm.toIsSubspace
    ((range 6).sigma fun l : ℕ => Icc (-l : ℤ) l ×ˢ (range (ng 5)).filter fun i => zb A l i < za A l (i+1))
    (fun a f => partialWave (Rn g A) a.1 a.2.1 f (rr (a.2.2+1))) ?_ (le_trans (le_of_eq ?_) ns) ?_
  --> ⊢ ∀ a ∈ (range 6).sigma fun l => Icc (-↑l) ↑l ×ˢ {i ∈ range (ng 5) | zb A l i < za A l (i + 1)}, LinearOn Test fun f => partialWave (Rn g A) a.fst a.snd.1 f (rr (a.snd.2 + 1))
  · intro a _ t f h hf hh
    --> a : (_ : ℕ) × ℤ × ℕ
    --> a✝ : a ∈ (range 6).sigma fun l => Icc (-↑l) ↑l ×ˢ {i ∈ range (ng 5) | zb A l i < za A l (i + 1)}
    --> t : ℝ;  f h : Space → ℝ;  hf : Test f;  hh : Test h
    --> ⊢ (fun f => …) (t • f + h) = t * (fun f => partialWave (Rn g A) a.fst a.snd.1 f (rr (a.snd.2 + 1))) f + (fun f => partialWave (Rn g A) a.fst a.snd.1 f (rr (a.snd.2 + 1))) h
    have := hf.continuous; have := hh.continuous
    --> this✝ : Continuous f;  this : Continuous h
    simp only [partialWave, Pi.add_apply, Pi.smul_apply, smul_eq_mul, mul_add, mul_left_comm _ t]
    --> ⊢ ∫ (ω : Space), t * (solidHarmonic a.fst a.snd.1 ω * f (Rn g A + rr (a.snd.2 + 1) • ω)) + solidHarmonic a.fst a.snd.1 ω * h (Rn g A + rr (a.snd.2 + 1) • ω) ∂solidAngle = t * ∫ (ω : Space), solidHarmonic a.fst a.snd.1 ω * f (Rn g A + rr (a.snd.2 + 1) • ω) ∂solidAngle + ∫ (ω : Space), solidHarmonic a.fst a.snd.1 ω * h (Rn g A + rr (a.snd.2 + 1) • ω) ∂solidAngle
    rw [integral_add (integrable_solidAngle (by fun_prop)) (integrable_solidAngle (by fun_prop)), integral_const_mul]
  --> ⊢ #((range 6).sigma fun l => Icc (-↑l) ↑l ×ˢ {i ∈ range (ng 5) | zb A l i < za A l (i + 1)}) = ∑ l ∈ range 6, (2 * l + 1) * nodes A l
  · rw [card_sigma]; sc; rw [card_product, card_filter, Int.card_Icc, nodes]; congr 1; /-> x✝ : x✝¹ ∈ range 6  ⊢ (↑x✝¹ + 1 - -↑x✝¹).toNat = 2 * x✝¹ + 1 -/ omega
  --> ⊢ ∀ (f : Space → ℝ), Test f → (∀ a ∈ (range 6).sigma fun l => Icc (-↑l) ↑l ×ˢ {i ∈ range (ng 5) | zb A l i < za A l (i + 1)}, partialWave (Rn g A) a.fst a.snd.1 f (rr (a.snd.2 + 1)) = 0) → 0 ≤ form₁ (fun x => -VV g A x / th A) f f - 0 * ∫ (x : Space), f x ^ 2
  · intro f hf h
    --> f : Space → ℝ;  hf : Test f
    --> h : ∀ a ∈ (range 6).sigma fun l => Icc (-↑l) ↑l ×ˢ {i ∈ range (ng 5) | zb A l i < za A l (i + 1)}, partialWave (Rn g A) a.fst a.snd.1 f (rr (a.snd.2 + 1)) = 0
    have := sum_radialEnergy_le (w := fun _ => 1) (v := fun r => -Vr A r / th A) (Rn g A) 6 hf (by simp) continuous_const.locallyIntegrable ((continuous_pow 2).mul cv).locallyIntegrable measurable_const cv.measurable
      fun R hR => radial F0 F hA (by simp) hR fun i hi k => by simpa [k] using sum_eq_zero_iff.1 n6 i (mem_range.2 hi)
    --> this : ∑ l ∈ range 6, ∑ m ∈ Icc (-↑l) ↑l, radialEnergy (fun x => 1) (fun r => -Vr A r / th A) l (partialWave (Rn g A) l m f) ≤ ∫ (x : Space), 1 * (gradSq f x / 2) + -Vr A ‖x - Rn g A‖ / th A * f x ^ 2
    refine le_trans (sum_nonneg fun l hl => sum_nonneg fun m hm => ?_) (this.trans_eq ?_)
    --> l : ℕ;  hl : l ∈ range 6;  m : ℤ;  hm : m ∈ Icc (-↑l) ↑l
    --> ⊢ 0 ≤ radialEnergy (fun x => 1) (fun r => -Vr A r / th A) l (partialWave (Rn g A) l m f)
    · exact radial F0 F hA (by have := mem_range.1 hl; omega) (test_partialWave hf _ _ _) fun i hi k => h ⟨l, m, i⟩ (mem_sigma.2 ⟨hl, mem_product.2 ⟨hm, mem_filter.2 ⟨mem_range.2 hi, k⟩⟩⟩)
    --> ⊢ ∫ (x : Space), 1 * (gradSq f x / 2) + -Vr A ‖x - Rn g A‖ / th A * f x ^ 2 = …
    · simp only [form₁, gradSq, VV, Vr, G, sq, one_mul, zero_mul, sub_zero, sum_div]
end W
end
end

-- Module One
def One.Facts : Prop :=
  (((0 : ℝ) < (Numerics.«tau»)) ∧ (((Numerics.«tau») + (∑ «A» ∈ Finset.range (4 : ℕ), (Numerics.«th» «A»))) ≤ Numerics.«K0»)) ∧
  (∀ «g» : ℕ, «g» < (2 : ℕ) → (∀ «A» : ℕ, «A» < (4 : ℕ) → (((Numerics.«cnt» «A») ≤ (Numerics.«nU»)) ∧ (Numerics.psd (Numerics.«cnt» «A») fun «i» «j» : ℕ => ((-(∑ «b» ∈ Finset.range (Numerics.«nM»), ((Numerics.«Cf» «g» ((16 : ℕ) + ((«A» * (Numerics.«nU»)) + «j»)) «b») * (Numerics.«QU» «g» «A» «i» «b»)))) - (if («i» = «j») then ((1 : ℝ)) else (0 : ℝ))))))) ∧
  (∀ «g» : ℕ, «g» < (2 : ℕ) → (Numerics.psd Numerics.«nD» fun «x» «y» : ℕ => (Numerics.«HH» «g» «x» «y»))) ∧
  True
section
noncomputable section
namespace W
open QM Real Finset Numerics
def pr (g b : ℕ) (x : Space) := pc b * G (pa b) (pt (pP g b)) x
@[fun_prop] theorem pr_t (g b) : Trial fun x => pr g b x := by unfold pr; /-> ⊢ Trial fun x => pc b * G (pa b) (pt (pP g b)) x -/ fp
def Ba (g k : ℕ) (x : Space) := ∑ u ∈ range (nt k), bc g k u * G (ba k u) (pt (bP g k u)) x
theorem ba_pos (k u) : 0 < ba k u := by ps
@[fun_prop] theorem Ba_t (g k) : Trial fun x => Ba g k x := by unfold Ba; /-> ⊢ Trial fun x => ∑ u ∈ range (nt k), bc g k u * G (ba k u) (pt (bP g k u)) x -/ fp
def chi (g k : ℕ) (x : Space) := ∑ b ∈ range (Ln k), Lc g k b * Ba g (Li k b) x
@[fun_prop] theorem chi_t (g k) : Trial fun x => chi g k x := by unfold chi; /-> ⊢ Trial fun x => ∑ b ∈ range (Ln k), Lc g k b * Ba g (Li k b) x -/ fp
def cb (g : ℕ) (c : ℕ → ℝ) (x : Space) := ∑ b ∈ range nM, c b * pr g b x
@[fun_prop] theorem cb_t (g c) : Trial fun x => cb g c x := by unfold cb; /-> ⊢ Trial fun x => ∑ b ∈ range nM, c b * pr g b x -/ fp
theorem Ba_eq (g k x) : Ba g k x = ∑ u ∈ range (nt k), lc k u * G (Numerics.le k u) (Rn g (kA k)) x * (rc k u * G (Numerics.re k u) (pt (rP g k u)) x) := by
  refine sum_congr rfl fun u h => ?_
  --> u : ℕ;  h : u ∈ range (nt k)  ⊢ bc g k u * G (ba k u) (pt (bP g k u)) x = …
  rw [mul_mul_mul_comm, G_mul (by ps), Rn, pc_pt, ← mul_assoc]
  --> ⊢ … = lc k u * rc k u * rexp (-red (le k u) (re k u) * dd (pt (RR g (kA k))) (pt (rP g k u))) * G (le k u + re k u) (pt fun d => (le k u * RR g (kA k) d + re k u * rP g k u d) / (le k u + re k u)) x
  unfold bP; simp only [bc, ba, mem_range.1 h, if_true]; /-> ⊢ lc k u * rc k u * rexp (-red (le k u) (re k u) * ((RR g (kA k) 0 - rP g k u 0) ^ 2 + (RR g (kA k) 1 - rP g k u 1) ^ 2 + (RR g (kA k) 2 - rP g k u 2) ^ 2)) * … = lc k u * rc k u * rexp (-red (le k u) (re k u) * dd (pt (RR g (kA k))) (pt (rP g k u))) * G (le k u + re k u) (pt fun d => (le k u * RR g (kA k) d + re k u * rP g k u d) / (le k u + re k u)) x -/ rfl
variable {g A b i : ℕ}
theorem dm {n A b : ℕ} (h : b < n) : (A*n+b)/n = A ∧ (A*n+b)%n = b :=
  ⟨by rw [add_comm, Nat.add_mul_div_right _ _ (by omega), Nat.div_eq_of_lt h, zero_add], by simp [Nat.mod_eq_of_lt h]⟩
theorem G0 (P x) : G 0 P x = 1 := by simp [G]
theorem Ba1 (hA : A < 4) (h : b < nM) (x) : Ba g (A*nM+b) x = VV g A x * pr g b x := by
  have a : A*nM+b < 4*nM := by nlinarith
  have c : A*nM+b < 5*nM := by omega
  simp only [Ba_eq, nt, lc, Numerics.le, Numerics.re, rc, kA, pt, rP, a, c, if_true, dm h, VV, pr, sum_mul]
theorem Ba2 (h : b < nM) (x) : Ba g (4*nM+b) x = pr g b x := by
  simp (disch := omega) only [Ba_eq, nt, lc, Numerics.le, Numerics.re, rc, pt, rP, if_pos, if_neg, dm h, pr, G0]; /-> ⊢ ∑ x_1 ∈ range 1, 1 * 1 * (pc b * G (pa b) !₂[pP g b 0, pP g b 1, pP g b 2] x) = pc b * G (pa b) !₂[pP g b 0, pP g b 1, pP g b 2] x -/ simp
theorem Ba3 (hA : A < 3) (h : i < 5) (x) : Ba g (5*nM+(5*A+i)) x = phi g A i x := by
  have a : kA (5*nM+(5*A+i)) = A := by rw [kA, if_neg] <;> omega
  have c : ki (5*nM+(5*A+i)) = i := by rw [ki]; /-> ⊢ (5 * nM + (5 * A + i) - 5 * nM) % 5 = i -/ omega
  simp (disch := omega) only [Ba_eq, nt, lc, Numerics.le, Numerics.re, rc, pt, rP, if_pos, if_neg, a, c, phi, G0]
  --> ⊢ ∑ x_1 ∈ range 22, 1 * 1 * (od A i (x_1 % 22) * G (ob A i (x_1 % 22)) !₂[oP g A i (x_1 % 22) 0, oP g A i (x_1 % 22) 1, oP g A i (x_1 % 22) 2] x) = ∑ p ∈ range 22, od A i p * G (ob A i p) !₂[oP g A i p 0, oP g A i p 1, oP g A i p 2] x
  exact sum_congr rfl fun u h => by simp [Nat.mod_eq_of_lt (mem_range.1 h)]
theorem Ba4 (hA : A < 3) (h : i < 5) (x) : Ba g (5*nM+(15+(5*A+i))) x = Ub g A x * phi g A i x := by
  have a : kA (5*nM+(15+(5*A+i))) = A := by rw [kA, if_neg] <;> omega
  have c : ki (5*nM+(15+(5*A+i))) = i := by rw [ki]; /-> ⊢ (5 * nM + (15 + (5 * A + i)) - 5 * nM) % 5 = i -/ omega
  rw [Ub, phi, sum_mul_sum, ← sum_range_div_mod]
  --> ⊢ … = ∑ p ∈ range (16 * 22), uc A (p / 22) * G (ua A (p / 22)) (Rn g A) x * (od A i (p % 22) * G (ob A i (p % 22)) (pt (oP g A i (p % 22))) x)
  simp (disch := omega) only [Ba_eq, nt, lc, Numerics.le, Numerics.re, rc, pt, rP, if_pos, if_neg, a, c]
theorem BS_eq (k l) : BS g k l = ∫ x, Ba g k x * Ba g l x := by
  unfold Ba; rw [integral_sum_mul_sum _ _ _ _ (by intros; fp), BS]; sc; sc
  --> x✝² : x✝³ ∈ range (nt k);  x✝ : x✝¹ ∈ range (nt l)
  --> ⊢ bc g k x✝³ * bc g l x✝¹ * sS (ba k x✝³) (ba l x✝¹) ((bP g k x✝³ 0 - bP g l x✝¹ 0) ^ 2 + (bP g k x✝³ 1 - bP g l x✝¹ 1) ^ 2 + (bP g k x✝³ 2 - bP g l x✝¹ 2) ^ 2) = (bc g k x✝³ * ∫ (x : Space), G (ba k x✝³) (pt (bP g k x✝³)) x * G (ba l x✝¹) (pt (bP g l x✝¹)) x) * bc g l x✝¹
  rw [GG (ba_pos _ _) (ba_pos _ _), mul_right_comm]; /-> ⊢ bc g k x✝³ * … * bc g l x✝¹ = bc g k x✝³ * sS (ba k x✝³) (ba l x✝¹) (dd (pt (bP g k x✝³)) (pt (bP g l x✝¹))) * bc g l x✝¹ -/ rfl
theorem BC_eq (k l) : Co (Ba g k) (Ba g l) = 2*π * BC g (max k l) (min k l) := by
  wlog h : l ≤ k
  --> this : ∀ {g : ℕ} (k l : ℕ), l ≤ k → Co (Ba g k) (Ba g l) = 2 * π * BC g (max k l) (min k l)
  --> h : ¬l ≤ k
  · rw [max_comm, min_comm, ← this l k (by omega)]; /-> ⊢ Co (Ba g k) (Ba g l) = Co (Ba g l) (Ba g k) -/ exact (posKernel_coulomb fun k => (Ba_t g k).rapid).symm k l
  --> h : l ≤ k
  rw [max_eq_left h, min_eq_right h, BC, if_pos h]; unfold Ba
  --> ⊢ (Co (fun x => ∑ u ∈ range (nt k), bc g k u * G (ba k u) (pt (bP g k u)) x) fun x => ∑ u ∈ range (nt l), bc g l u * G (ba l u) (pt (bP g l u)) x) = 2 * π * (π * √π * ∑ u ∈ range (nt k), if bc g k u = 0 then 0 else bc g k u * ∑ v ∈ range (nt l), if bc g l v = 0 then 0 else bc g l v * sC (ba k u) (ba l v) ((bP g k u 0 - bP g l v 0) ^ 2 + (bP g k u 1 - bP g l v 1) ^ 2 + (bP g k u 2 - bP g l v 2) ^ 2))
  rw [Co_sum _ _ _ _ (fun _ => G_rapid (ba_pos _ _)) (fun _ => G_rapid (ba_pos _ _))]
  --> ⊢ (∑ i ∈ range (nt k), bc g k i * ∑ j ∈ range (nt l), bc g l j * Co (fun x => G (ba k i) (pt (bP g k i)) x) fun x => G (ba l j) (pt (bP g l j)) x) = …
  have z (a b : ℝ) : (if a = 0 then 0 else a*b) = a*b := by split_ifs with h <;> simp [h]
  simp only [z]; simp only [mul_sum]; sc; sc
  --> x✝² : x✝³ ∈ range (nt k);  x✝ : x✝¹ ∈ range (nt l)
  --> ⊢ bc g k x✝³ * (bc g l x✝¹ * Co (fun x => G (ba k x✝³) (pt (bP g k x✝³)) x) fun x => G (ba l x✝¹) (pt (bP g l x✝¹)) x) = 2 * π * (π * √π * (bc g k x✝³ * (bc g l x✝¹ * sC (ba k x✝³) (ba l x✝¹) ((bP g k x✝³ 0 - bP g l x✝¹ 0) ^ 2 + (bP g k x✝³ 1 - bP g l x✝¹ 1) ^ 2 + (bP g k x✝³ 2 - bP g l x✝¹ 2) ^ 2))))
  rw [CoG (ba_pos _ _) (ba_pos _ _)]; simp [dd, pt]; /-> ⊢ bc g k x✝³ * (bc g l x✝¹ * (2 * π ^ 2 * √π * …)) = 2 * π * (π * √π * (bc g k x✝³ * (bc g l x✝¹ * sC (ba k x✝³) (ba l x✝¹) ((bP g k x✝³ 0 - bP g l x✝¹ 0) ^ 2 + (bP g k x✝³ 1 - bP g l x✝¹ 1) ^ 2 + (bP g k x✝³ 2 - bP g l x✝¹ 2) ^ 2)))) -/ ring
theorem CD_eq (k l) : Co (chi g k) (chi g l) = 2*π * CD g k l := by
  unfold chi; rw [Co_sum _ _ _ _ (fun _ => (Ba_t _ _).rapid) (fun _ => (Ba_t _ _).rapid)]
  --> ⊢ (∑ i ∈ range (Ln k), Lc g k i * ∑ j ∈ range (Ln l), Lc g l j * Co (fun x => Ba g (Li k i) x) fun x => Ba g (Li l j) x) = 2 * π * CD g k l
  simp only [BC_eq, CD, CK, mul_sum]; rw [sum_comm]; sc; sc; /-> x✝² : x✝³ ∈ range (Ln l);  x✝ : x✝¹ ∈ range (Ln k)  ⊢ Lc g k x✝¹ * (Lc g l x✝³ * (2 * π * BC g (max (Li k x✝¹) (Li l x✝³)) (min (Li k x✝¹) (Li l x✝³)))) = 2 * π * (Lc g l x✝³ * (Lc g k x✝¹ * BC g (max (Li k x✝¹) (Li l x✝³)) (min (Li k x✝¹) (Li l x✝³)))) -/ ring
theorem OV_eq (k) (h : b < nM) : OV g k b = ∫ x, chi g k x * pr g b x := by
  unfold chi; rw [int_lin _ _ (by intros; fp) (by fp)]; /-> ⊢ OV g k b = ∑ i ∈ range (Ln k), Lc g k i * ∫ (x : Space), Ba g (Li k i) x * pr g b x -/ simp only [OV, BO, BS_eq, Ba2 h]
theorem OV_cb (k c) : ∫ x, chi g k x * cb g c x = ∑ b ∈ range nM, c b * OV g k b := by
  unfold cb; rw [int_linr _ _ (by intros; fp) (by fp)]; /-> ⊢ ∑ i ∈ range nM, c i * ∫ (x : Space), chi g k x * pr g i x = ∑ b ∈ range nM, c b * OV g k b -/ exact sum_congr rfl fun b h => by rw [OV_eq _ (mem_range.1 h)]
theorem Tk_cb (c) {w} (h : Trial w) : Tk (cb g c) w = ∑ b ∈ range nM, c b * Tk (pr g b) w := Tk_lin _ _ (pr_t g) h
theorem TT_eq (a b) : Tk (pr g a) (pr g b) = TT g a b := by
  unfold Tk pr; rw [form₁_const_mul, form₁_comm, form₁_const_mul, form₁_comm, ← mul_assoc]
  --> ⊢ pc a * pc b * form₁ (fun x => 0) (G (pa a) (pt (pP g a))) (G (pa b) (pt (pP g b))) = TT g a b
  exact congrArg _ (TG (by ps) (by ps))
theorem Tk_cc (c d) : Tk (cb g c) (cb g d) = ∑ b ∈ range nM, d b * ∑ a ∈ range nM, c a * TT g a b := by
  rw [Tk_comm, Tk_cb _ (cb_t g c)]; sc; rw [Tk_comm, Tk_cb _ (pr_t _ _)]; /-> x✝ : x✝¹ ∈ range nM  ⊢ (d x✝¹ * ∑ b ∈ range nM, c b * Tk (pr g b) fun x => pr g x✝¹ x) = d x✝¹ * ∑ a ∈ range nM, c a * TT g a x✝¹ -/ simp only [TT_eq]
theorem chi1 (h : b < nM) (x) : chi g b x = (∑ A ∈ range 4, VV g A x) * pr g b x := by
  simp (disch := omega) only [chi, Ln, Li, Lc, if_pos, sum_mul]
  --> ⊢ ∑ x_1 ∈ range 4, 1 * Ba g (x_1 * nM + b) x = ∑ i ∈ range 4, VV g i x * pr g b x
  exact sum_congr rfl fun A k => by simp [Ba1 (mem_range.1 k) h]
theorem chi2 (h : b < 30) (x) : chi g (nM+b) x = Ba g (5*nM+b) x := by
  simp [chi, Ln, Li, Lc, h]; congr 1; /-> ⊢ 4 * nM + (nM + b) = 5 * nM + b -/ omega
theorem chi3 (h : b < 16) (x) : chi g (nM+(30+b)) x = cb g (Cf g b) x := by
  simp (disch := omega) only [chi, Ln, Li, Lc, if_pos, if_neg, show nM+(30+b)-(nM+30) = b by omega]
  --> ⊢ ∑ x_1 ∈ range nM, Cf g b x_1 * Ba g (4 * nM + x_1) x = cb g (Cf g b) x
  exact sum_congr rfl fun A k => by rw [Ba2 (mem_range.1 k)]
theorem Vcb (hA : A < 4) (c x) : VV g A x * cb g c x = ∑ b ∈ range nM, c b * Ba g (A*nM+b) x := by
  rw [cb, mul_sum]; /-> ⊢ ∑ i ∈ range nM, VV g A x * (c i * pr g i x) = ∑ b ∈ range nM, c b * Ba g (A * nM + b) x -/ exact sum_congr rfl fun b h => by rw [Ba1 hA (mem_range.1 h)]; /-> b : ℕ;  h : b ∈ range nM  ⊢ VV g A x * (c b * pr g b x) = c b * (VV g A x * pr g b x) -/ ring
theorem chi4 (hA : A < 4) (h : i < nU) (x) : chi g (nM+46+(A*nU+i)) x = VV g A x * cb g (Cf g (16+(A*nU+i))) x := by
  simp (disch := omega) only [chi, Ln, Li, Lc, if_neg, show nM+46+(A*nU+i)-(nM+30) = 16+(A*nU+i) by omega, Nat.add_sub_cancel_left, dm h, Vcb hA]
theorem wbound (F0 : Rad.Facts) (F1 : Count.Facts) (F : One.Facts) (hg : g < 2) (hA : A < 4) {w} (hw : Trial w) (o : ∀ c, Tk (cb g c) w = 0) :
    ∫ x, VV g A x * w x^2 ≤ th A * Tk w w + ∑ i ∈ range nU, (∫ x, chi g (nM+46+(A*nU+i)) x * w x)^2 := by
  have tp := (F1.2.2.1 A hA).1
  --> tp : 0 < th A
  obtain ⟨cl, p⟩ := F.2.1 g hg A hA
  --> cl : cnt A ≤ nU
  --> p : psd (cnt A) fun i j => -∑ b ∈ range nM, Cf g (16 + (A * nU + j)) b * QU g A i b - if i = j then 1 else 0
  have hv : Weight fun x => -VV g A x / th A := by fp
  have e {f h} (a : Trial f) (b : Trial h) : th A * form₁ (fun x => -VV g A x / th A) f h = th A * Tk f h - ∫ x, VV g A x * f x * h x := by
    rw [Tk, form₁_eq hv a b, form₁_eq (by fp) a b]
    --> ⊢ th A * (∑ k, (∫ (x : Space), pd (unit k) f x * pd (unit k) h x) / 2 + ∫ (x : Space), -VV g A x / th A * (f x * h x)) = th A * (∑ k, (∫ (x : Space), pd (unit k) f x * pd (unit k) h x) / 2 + ∫ (x : Space), 0 * (f x * h x)) - ∫ (x : Space), VV g A x * f x * h x
    simp only [div_mul_eq_mul_div, integral_div, neg_mul, integral_neg, mul_assoc, zero_mul, integral_zero]; /-> ⊢ th A * (… + (-∫ (a : Space), VV g A a * (f a * h a)) / th A) = th A * (… + 0) - ∫ (x : Space), VV g A x * (f x * h x) -/ field
  have Q : IsForm Trial fun f h => th A * form₁ (fun x => -VV g A x / th A) f h := (isL2Form_form₁ hv).toIsForm.mul _
  have := Q.finite_rank_le (u := fun i => cb g (Cf g (16+(A*nU+i)))) (d := fun _ => 1) ((count F0 F1 g hA).mono fun f h => ⟨h, mul_nonneg tp.le⟩) (fun _ _ => cb_t _ _) (by simp) (psd_congr p fun i _ j _ => by
    --> i : ℕ;  x✝¹ : i < cnt A;  j : ℕ;  x✝ : j < cnt A
    --> ⊢ (-∑ b ∈ range nM, Cf g (16 + (A * nU + j)) b * QU g A i b - if i = j then 1 else 0) = -(th A * form₁ (fun x => -VV g A x / th A) (cb g (Cf g (16 + (A * nU + i)))) (cb g (Cf g (16 + (A * nU + j))))) - if i = j then 1 else 0
    rw [e (cb_t _ _) (cb_t _ _), Tk_cc]
    --> ⊢ … = -(th A * ∑ b ∈ range nM, Cf g (16 + (A * nU + j)) b * ∑ a ∈ range nM, Cf g (16 + (A * nU + i)) a * TT g a b - ∫ (x : Space), VV g A x * cb g (Cf g (16 + (A * nU + i))) x * cb g (Cf g (16 + (A * nU + j))) x) - if i = j then 1 else 0
    refine congrArg₂ _ (congrArg _ ?_) (by simp)
    --> ⊢ ∑ b ∈ range nM, Cf g (16 + (A * nU + j)) b * QU g A i b = th A * ∑ b ∈ range nM, Cf g (16 + (A * nU + j)) b * ∑ a ∈ range nM, Cf g (16 + (A * nU + i)) a * TT g a b - ∫ (x : Space), VV g A x * cb g (Cf g (16 + (A * nU + i))) x * cb g (Cf g (16 + (A * nU + j))) x
    simp only [Vcb hA]; unfold cb
    --> ⊢ … = … - ∫ (x : Space), (∑ b ∈ range nM, Cf g (16 + (A * nU + i)) b * Ba g (A * nM + b) x) * ∑ b ∈ range nM, Cf g (16 + (A * nU + j)) b * pr g b x
    rw [int_linr _ _ (by intros; fp) (by fp), mul_sum, ← sum_sub_distrib]
    --> ⊢ … = ∑ x ∈ range nM, (th A * (Cf g (16 + (A * nU + j)) x * ∑ a ∈ range nM, Cf g (16 + (A * nU + i)) a * TT g a x) - Cf g (16 + (A * nU + j)) x * ∫ (x_1 : Space), (∑ b ∈ range nM, Cf g (16 + (A * nU + i)) b * Ba g (A * nM + b) x_1) * pr g x x_1)
    refine sum_congr rfl fun b h => ?_
    --> b : ℕ;  h : b ∈ range nM
    --> ⊢ … = th A * (Cf g (16 + (A * nU + j)) b * ∑ a ∈ range nM, Cf g (16 + (A * nU + i)) a * TT g a b) - Cf g (16 + (A * nU + j)) b * ∫ (x : Space), (∑ b ∈ range nM, Cf g (16 + (A * nU + i)) b * Ba g (A * nM + b) x) * pr g b x
    rw [int_lin _ _ (by intros; fp) (by fp)]
    --> ⊢ … = … - Cf g (16 + (A * nU + j)) b * ∑ i_1 ∈ range nM, Cf g (16 + (A * nU + i)) i_1 * ∫ (x : Space), Ba g (A * nM + i_1) x * pr g b x
    simp only [QU, BO, BS_eq, Ba2 (mem_range.1 h), mul_sum, ← sum_sub_distrib]; sc; ring) w hw
  --> this : 0 ≤ th A * form₁ (fun x => -VV g A x / th A) w w + ∑ i ∈ range (cnt A), (th A * form₁ (fun x => -VV g A x / th A) (cb g (Cf g (16 + (A * nU + i)))) w) ^ 2 / 1
  simp only [e hw hw, e (cb_t _ _) hw, o, mul_zero, zero_sub, neg_sq, div_one] at this
  --> this : 0 ≤ (th A * Tk w w - ∫ (x : Space), VV g A x * w x * w x) + ∑ x ∈ range (cnt A), (∫ (x_1 : Space), VV g A x_1 * cb g (Cf g (16 + (A * nU + x))) x_1 * w x_1) ^ 2
  rw [sum_congr rfl (g := fun i => (∫ x, VV g A x * cb g (Cf g (16+(A*nU+i))) x * w x)^2) fun i h => by simp only [chi4 hA (mem_range.1 h)]]
  --> ⊢ ∫ (x : Space), VV g A x * w x ^ 2 ≤ th A * Tk w w + ∑ i ∈ range nU, (∫ (x : Space), VV g A x * cb g (Cf g (16 + (A * nU + i))) x * w x) ^ 2
  refine le_trans ?_ (add_le_add le_rfl (sum_le_sum_of_subset_of_nonneg (range_mono cl) fun _ _ _ => sq_nonneg _))
  --> ⊢ ∫ (x : Space), VV g A x * w x ^ 2 ≤ th A * Tk w w + ∑ i ∈ range (cnt A), …
  simp only [sq (w _), ← mul_assoc]; /-> ⊢ ∫ (x : Space), VV g A x * w x * w x ≤ … -/ linarith
theorem dbound {w} (hw : Trial w) (o : ∀ c, Tk (cb g c) w = 0) (tp : 0 < tau) (m : ℕ → ℝ) :
    2 * ∑ k ∈ range nD, m k * ∫ x, chi g k x * w x ≤ tau * Tk w w + 1/tau * quad nD (GM g) m := by
  let u x := ∑ k ∈ range nD, m k * cb g (XX g k) x
  let ρ x := ∑ k ∈ range nD, m k * chi g k x
  have hu : Trial u := by unfold u; /-> ⊢ Trial fun x => ∑ k ∈ range nD, m k * cb g (XX g k) x -/ fp
  have hρ : Trial ρ := by unfold ρ; /-> ⊢ Trial fun x => ∑ k ∈ range nD, m k * chi g k x -/ fp
  have d := dual (f := fun x => u x + tau * w x) (by fp) hρ.rapid
  --> d : 2 * ∫ (x : Space), ρ x * (u x + tau * w x) ≤ Co ρ ρ / (2 * π) + Tk (fun x => u x + tau * w x) fun x => u x + tau * w x
  have a : Tk u w = 0 := by rw [Tk_lin _ _ (fun _ => cb_t _ _) hw]; /-> ⊢ ∑ i ∈ range nD, m i * Tk (fun x => cb g (XX g i) x) w = 0 -/ simp [o]
  have b : ∫ x, ρ x * (u x + tau * w x) = (∫ x, ρ x * u x) + tau * ∫ x, ρ x * w x := by
    simp only [mul_add, mul_left_comm _ tau]; /-> ⊢ ∫ (x : Space), ρ x * u x + tau * (ρ x * w x) = (∫ (x : Space), ρ x * u x) + tau * ∫ (x : Space), ρ x * w x -/ isplit
  have c : quad nD (GM g) m = Co ρ ρ/(2*π) + Tk u u - 2 * ∫ x, ρ x * u x := by
    have t (k) : Tk (cb g (XX g k)) u = ∑ l ∈ range nD, m l * Tk (cb g (XX g k)) (cb g (XX g l)) := by
      rw [Tk_comm, Tk_lin _ _ (fun _ => cb_t _ _) (cb_t _ _)]; sc; /-> x✝ : x✝¹ ∈ range nD  ⊢ (m x✝¹ * Tk (fun x => cb g (XX g x✝¹) x) fun x => cb g (XX g k) x) = m x✝¹ * Tk (cb g (XX g k)) (cb g (XX g x✝¹)) -/ rw [Tk_comm]
    have e (k l) : GM g k l = CD g k l + Tk (cb g (XX g k)) (cb g (XX g l)) - 2 * ∫ x, chi g k x * cb g (XX g l) x := by
      rw [GM, Tk_cc, OV_cb, add_sub_assoc, mul_sum, ← sum_sub_distrib]; congr 1; sc; rw [XT]; /-> x✝ : x✝¹ ∈ range nM  ⊢ (∑ a ∈ range nM, XX g k a * TT g a x✝¹ - 2 * OV g k x✝¹) * XX g l x✝¹ = XX g l x✝¹ * ∑ a ∈ range nM, XX g k a * TT g a x✝¹ - 2 * (XX g l x✝¹ * OV g k x✝¹) -/ ring
    rw [Co_sum _ _ _ _ (fun _ => (chi_t _ _).rapid) (fun _ => (chi_t _ _).rapid), Tk_lin _ _ (fun _ => cb_t _ _) hu, integral_sum_mul_sum _ _ _ _ (by intros; /-> a✝¹ : i✝ ∈ range nD;  a✝ : j✝ ∈ range nD  ⊢ Integrable (fun x => chi g i✝ x * cb g (XX g j✝) x) volume -/ fp)]
    --> ⊢ quad nD (GM g) m = (∑ i ∈ range nD, m i * ∑ j ∈ range nD, m j * Co (fun x => chi g i x) fun x => chi g j x) / (2 * π) + ∑ i ∈ range nD, m i * Tk (fun x => cb g (XX g i) x) u - 2 * ∑ i ∈ range nD, ∑ j ∈ range nD, (m i * ∫ (x : Space), chi g i x * cb g (XX g j) x) * m j
    simp only [t, quad, e, CD_eq, mul_sum, sum_div, ← sum_add_distrib, ← sum_sub_distrib]; sc; sc; /-> x✝² : x✝³ ∈ range nD;  x✝ : x✝¹ ∈ range nD  ⊢ m x✝³ * (CD g x✝³ x✝¹ + Tk (cb g (XX g x✝³)) (cb g (XX g x✝¹)) - 2 * ∫ (x : Space), chi g x✝³ x * cb g (XX g x✝¹) x) * m x✝¹ = m x✝³ * (m x✝¹ * (2 * π * CD g x✝³ x✝¹)) / (2 * π) + m x✝³ * (m x✝¹ * Tk (cb g (XX g x✝³)) (cb g (XX g x✝¹))) - 2 * ((m x✝³ * ∫ (x : Space), chi g x✝³ x * cb g (XX g x✝¹) x) * m x✝¹) -/ field_simp
  rw [Tk_sq _ hu hw, a, b] at d
  --> d : 2 * ((∫ (x : Space), ρ x * u x) + tau * ∫ (x : Space), ρ x * w x) ≤ Co ρ ρ / (2 * π) + (Tk u u + 2 * tau * 0 + tau ^ 2 * Tk w w)
  rw [← int_lin _ _ (by intros; fp) hw.rapid, c]
  --> ⊢ 2 * ∫ (x : Space), (∑ i ∈ range nD, m i * chi g i x) * w x ≤ tau * Tk w w + 1 / tau * (Co ρ ρ / (2 * π) + Tk u u - 2 * ∫ (x : Space), ρ x * u x)
  refine le_of_mul_le_mul_left ?_ tp
  --> ⊢ tau * (2 * …) ≤ tau * (tau * Tk w w + …)
  rw [mul_add, ← mul_assoc tau (1/tau), mul_one_div_cancel tp.ne']; /-> ⊢ … ≤ tau * (tau * Tk w w) + 1 * … -/ linarith
def rk (g A : ℕ) (u : Space → ℝ) := ∑ i ∈ range 5, (De A (min i 2) * ((∫ x, phi g A i x * u x) * ∫ x, phi g A i x * u x) + 2 * ((∫ x, phi g A i x * u x) * ∫ x, Ub g A x * phi g A i x * u x) - ∑ j ∈ range 5, UO g A i j * ((∫ x, phi g A i x * u x) * ∫ x, phi g A j x * u x))
theorem oneb (F0 : Rad.Facts) (F1 : Count.Facts) (F : One.Facts) (hg : g < 2) {u} (hu : Trial u) :
    ∫ x, (∑ A ∈ range 4, VV g A x) * u x^2 ≤ K0 * Tk u u + (∑ A ∈ range 3, rk g A u + ∑ k ∈ range 16, (∫ x, cb g (Cf g k) x * u x)^2) := by
  obtain ⟨c, w, hw, e, o⟩ := proj (pr_t g) nM u hu
  --> c : ℕ → ℝ;  w : Space → ℝ;  hw : Trial w
  --> e : ∀ (x : Space), u x = ∑ i ∈ range nM, c i * pr g i x + w x
  --> o : ∀ i < nM, Tk (fun x => pr g i x) w = 0
  replace e (x) : u x = cb g c x + w x := e x
  replace o (c) : Tk (cb g c) w = 0 := by rw [Tk_cb _ hw]; /-> ⊢ ∑ b ∈ range nM, c b * Tk (pr g b) w = 0 -/ exact sum_eq_zero fun b h => mul_eq_zero_of_right _ (o b (mem_range.1 h))
  obtain ⟨z, hz⟩ : ∃ z : ℕ → ℝ, ∀ k, ∫ x, chi g k x * w x = z k := ⟨_, fun _ => rfl⟩
  let X k := if k < nM then c k else z k
  have sp (f : ℕ → ℝ → ℝ) : ∑ k ∈ range nD, f k (X k) = ∑ k ∈ range nM, f k (c k) + ∑ k ∈ range nZ, f (nM+k) (z (nM+k)) := by
    rw [nD, sum_range_add]; congr 1
    --> ⊢ ∑ x ∈ range nM, f x (X x) = ∑ k ∈ range nM, f k (c k)
    · exact sum_congr rfl fun k h => by simp [X, mem_range.1 h]
    --> ⊢ ∑ x ∈ range nZ, f (nM + x) (X (nM + x)) = ∑ k ∈ range nZ, f (nM + k) (z (nM + k))
    · simp [X]
  have nl (k) : ¬ nM+k < nM := by omega
  have E (k) (h : k < 46) : ∑ x ∈ range nD, EE g k x * X x = ∫ x, chi g (nM+k) x * u x := by
    rw [sp fun x v => EE g k x * v]; simp only [e, mul_add]; isplit
    --> ⊢ ∑ k_1 ∈ range nM, EE g k k_1 * c k_1 + ∑ k_1 ∈ range nZ, EE g k (nM + k_1) * z (nM + k_1) = (∫ (a : Space), chi g (nM + k) a * cb g c a) + ∫ (a : Space), chi g (nM + k) a * w a
    rw [OV_cb, hz]; congr 1
    --> ⊢ ∑ k_1 ∈ range nM, EE g k k_1 * c k_1 = ∑ b ∈ range nM, c b * OV g (nM + k) b
    · exact sum_congr rfl fun k h => by simp [EE, mem_range.1 h, mul_comm]
    --> ⊢ ∑ k_1 ∈ range nZ, EE g k (nM + k_1) * z (nM + k_1) = z (nM + k)
    · have : k < nZ := by unfold nZ; /-> ⊢ k < 46 + 4 * nU -/ omega
      simp [EE, this]
  have q1 : quad nD (NN g) X = ∑ A ∈ range 3, rk g A u + ∑ k ∈ range 16, (∫ x, cb g (Cf g k) x * u x)^2 := by
    unfold NN; simp only [quad_add, quad_sum, quad_sub, quad_mul, quad_outer]; refine congrArg₂ _ ?_ ?_
    --> ⊢ ∑ x ∈ range 3, ∑ x_1 ∈ range 5, (De x (min x_1 2) * ((∑ i ∈ range nD, EE g (5 * x + x_1) i * X i) * ∑ i ∈ range nD, EE g (5 * x + x_1) i * X i) + 2 * ((∑ i ∈ range nD, EE g (5 * x + x_1) i * X i) * ∑ i ∈ range nD, EE g (15 + (5 * x + x_1)) i * X i) - ∑ x_2 ∈ range 5, UO g x x_1 x_2 * ((∑ i ∈ range nD, EE g (5 * x + x_1) i * X i) * ∑ i ∈ range nD, EE g (5 * x + x_2) i * X i)) = ∑ A ∈ range 3, rk g A u
    · refine sum_congr rfl fun A hA => sum_congr rfl fun i hi => ?_
      --> A : ℕ;  hA : A ∈ range 3;  i : ℕ;  hi : i ∈ range 5  ⊢ (long)
      rw [mem_range] at hA hi
      --> hA : A < 3;  hi : i < 5  ⊢ (long)
      have a (i) (h : i < 5) := E (5*A+i) (by omega)
      --> a : ∀ i < 5, ∑ x ∈ range nD, EE g (5 * A + i) x * X x = ∫ (x : Space), chi g (nM + (5 * A + i)) x * u x
      --> ⊢ (long)
      rw [a i hi, E (15+_) (by omega)]; simp (disch := omega) only [chi2, Ba3, Ba4]
      refine congrArg _ (sum_congr rfl fun j h => ?_)
      --> j : ℕ;  h : j ∈ range 5
      --> ⊢ UO g A i j * ((∫ (x : Space), phi g A i x * u x) * ∑ i ∈ range nD, EE g (5 * A + j) i * X i) = UO g A i j * ((∫ (x : Space), phi g A i x * u x) * ∫ (x : Space), phi g A j x * u x)
      rw [mem_range] at h; rw [a j h]; /-> h : j < 5  ⊢ UO g A i j * ((∫ (x : Space), phi g A i x * u x) * ∫ (x : Space), chi g (nM + (5 * A + j)) x * u x) = … -/ simp (disch := omega) only [chi2, Ba3]
    --> ⊢ ∑ x ∈ range 16, (∑ i ∈ range nD, EE g (30 + x) i * X i) * ∑ i ∈ range nD, EE g (30 + x) i * X i = …
    · refine sum_congr rfl fun k h => ?_
      --> k : ℕ;  h : k ∈ range 16
      --> ⊢ (∑ i ∈ range nD, EE g (30 + k) i * X i) * ∑ i ∈ range nD, EE g (30 + k) i * X i = …
      rw [mem_range] at h; rw [E _ (by omega)]; /-> h : k < 16  ⊢ (∫ (x : Space), chi g (nM + (30 + k)) x * u x) * ∫ (x : Space), chi g (nM + (30 + k)) x * u x = … -/ simp only [chi3 h, sq]
  obtain ⟨V, hV⟩ : ∃ V : Space → ℝ, V = fun x => ∑ A ∈ range 4, VV g A x := ⟨_, rfl⟩
  have tV : Trial V := by rw [hV]; /-> ⊢ Trial fun x => ∑ A ∈ range 4, VV g A x -/ fp
  have Vc {f} (h : Trial f) : ∫ x, V x * cb g c x * f x = ∑ b ∈ range nM, c b * ∫ x, chi g b x * f x := by
    rw [← int_lin _ _ (by intros; fp) h.rapid]; congr 1; ext x; congr 1; rw [cb, mul_sum]
    --> x : Space  ⊢ ∑ i ∈ range nM, V x * (c i * pr g i x) = ∑ i ∈ range nM, c i * chi g i x
    exact sum_congr rfl fun b h => by rw [chi1 (mem_range.1 h), hV]; /-> b : ℕ;  h : b ∈ range nM  ⊢ (fun x => ∑ A ∈ range 4, VV g A x) x * (c b * pr g b x) = c b * ((∑ A ∈ range 4, VV g A x) * pr g b x) -/ ring
  have q2 : quad nD (fun x y => if x < nM ∧ y < nM then K0 * TT g x y - OV g x y else 0) X = K0 * Tk (cb g c) (cb g c) - ∫ x, V x * cb g c x * cb g c x := by
    rw [Vc (cb_t _ _), Tk_cc]
    --> ⊢ … = K0 * ∑ b ∈ range nM, c b * ∑ a ∈ range nM, c a * TT g a b - ∑ b ∈ range nM, c b * ∫ (x : Space), chi g b x * cb g c x
    simp only [quad, nD, sum_range_add, nl, false_and, and_false, if_false, mul_zero, zero_mul, sum_const_zero, add_zero, OV_cb, mul_sum, ← sum_sub_distrib]
    --> ⊢ ∑ i ∈ range nM, ∑ j ∈ range nM, (X i * if i < nM ∧ j < nM then K0 * TT g i j - OV g i j else 0) * X j = ∑ x ∈ range nM, ∑ x_1 ∈ range nM, (K0 * (c x * (c x_1 * TT g x_1 x)) - c x * (c x_1 * OV g x x_1))
    refine sum_congr rfl fun a h => sum_congr rfl fun b k => ?_
    --> a : ℕ;  h : a ∈ range nM;  b : ℕ;  k : b ∈ range nM
    --> ⊢ (X a * if a < nM ∧ b < nM then K0 * TT g a b - OV g a b else 0) * X b = K0 * (c a * (c b * TT g b a)) - c a * (c b * OV g a b)
    simp only [X, mem_range.1 h, mem_range.1 k, and_self, if_true, ← TT_eq, Tk_comm (pr g b)]; /-> ⊢ c a * (K0 * Tk (pr g a) (pr g b) - OV g a b) * c b = K0 * (c a * (c b * Tk (pr g a) (pr g b))) - c a * (c b * OV g a b) -/ ring
  have q3 : ∑ k ∈ range nD, (if k < nM+46 then 0 else 1) * X k^2 = ∑ A ∈ range 4, ∑ i ∈ range nU, z (nM+46+(A*nU+i))^2 := by
    rw [nD, nZ, ← add_assoc, sum_range_add, sum_eq_zero fun k h => by simp [mem_range.1 h], zero_add, ← sum_range_div_mod]; sc
    --> x✝ : x✝¹ ∈ range (4 * nU)
    --> ⊢ (if nM + 46 + x✝¹ < nM + 46 then 0 else 1) * X (nM + 46 + x✝¹) ^ 2 = z (nM + 46 + (x✝¹ / nU * nU + x✝¹ % nU)) ^ 2
    simp (disch := omega) only [X, if_neg, Nat.div_add_mod', one_mul]
  have d := dbound hw o F.1.1 fun k => ∑ x ∈ range nD, X x * Lam g k x
  --> d : 2 * ∑ k ∈ range nD, (∑ x ∈ range nD, X x * Lam g k x) * ∫ (x : Space), chi g k x * w x ≤ tau * Tk w w + 1 / tau * quad nD (GM g) fun k => ∑ x ∈ range nD, X x * Lam g k x
  have q4 : quad nD (GM g) (fun k => ∑ x ∈ range nD, X x * Lam g k x) = quad nD (fun x y => ∑ k ∈ range nD, Lam g k x * Numerics.GL g k y) X := by
    rw [quad_conj]; /-> ⊢ ∑ a ∈ range nD, ∑ b ∈ range nD, (X a * ∑ i ∈ range nD, ∑ j ∈ range nD, Lam g i a * GM g i j * Lam g j b) * X b = … -/ simp only [quad, Numerics.GL, mul_sum, mul_assoc]
  have q5 : ∑ k ∈ range nD, (∑ x ∈ range nD, X x * Lam g k x) * ∫ x, chi g k x * w x = (∫ x, V x * cb g c x * w x) + quad nD (fun x y => if x < nM then 0 else lam g x y) X := by
    have s (f : ℕ → ℝ) := sp fun k _ => f k
    --> s : ∀ (f : ℕ → ℝ), ∑ k ∈ range nD, f k = ∑ k ∈ range nM, f k + ∑ k ∈ range nZ, f (nM + k)
    rw [quad, s, s (fun i => ∑ j ∈ range nD, _), Vc hw, ← add_assoc, ← sum_add_distrib]; congr 1
    --> ⊢ ∑ k ∈ range nM, … = ∑ x ∈ range nM, ((c x * ∫ (x_1 : Space), chi g x x_1 * w x_1) + ∑ j ∈ range nD, (X x * if x < nM then 0 else lam g x j) * X j)
    · refine sum_congr rfl fun k h => ?_
      --> k : ℕ;  h : k ∈ range nM
      --> ⊢ … = (c k * ∫ (x : Space), chi g k x * w x) + ∑ j ∈ range nD, (X k * if k < nM then 0 else lam g k j) * X j
      rw [mem_range] at h
      --> h : k < nM
      have : k < nD := by unfold nD; /-> ⊢ k < nM + nZ -/ omega
      simp [Lam, h, this, X]
    --> ⊢ ∑ k ∈ range nZ, (∑ x ∈ range nD, X x * Lam g (nM + k) x) * ∫ (x : Space), chi g (nM + k) x * w x = ∑ k ∈ range nZ, ∑ j ∈ range nD, (X (nM + k) * if nM + k < nM then 0 else lam g (nM + k) j) * X j
    · sc; rw [sum_mul]; sc; simp only [Lam, X, nl, if_false, hz]; /-> x✝² : x✝³ ∈ range nZ;  x✝ : x✝¹ ∈ range nD  ⊢ (if x✝¹ < nM then c x✝¹ else z x✝¹) * lam g (nM + x✝³) x✝¹ * z (nM + x✝³) = z (nM + x✝³) * lam g (nM + x✝³) x✝¹ * if x✝¹ < nM then c x✝¹ else z x✝¹ -/ ring
  have P : 0 ≤ quad nD (fun x y => HH g x y) X := F.2.2.1 g hg X
  simp only [HH, quad_add, quad_sub, quad_mul, quad_diagonal, Nat.cast_zero, Nat.cast_one] at P
  --> P : 0 ≤ quad nD (fun i j => if i < nM ∧ j < nM then K0 * TT g i j - OV g i j else 0) X + 2 * quad nD (fun i j => if i < nM then 0 else lam g i j) X - ∑ i ∈ range nD, (if i < nM + 46 then 0 else 1) * X i ^ 2 + quad nD (NN g) X - 1 / tau * quad nD (fun i j => ∑ k ∈ range nD, Lam g k i * «GL» g k j) X
  rw [q1, q2, q3] at P; rw [q4, q5] at d
  --> d : 2 * ((∫ (x : Space), V x * cb g c x * w x) + quad nD (fun x y => if x < nM then 0 else lam g x y) X) ≤ tau * Tk w w + 1 / tau * quad nD (fun x y => ∑ k ∈ range nD, Lam g k x * «GL» g k y) X
  --> P : 0 ≤ (K0 * Tk (cb g c) (cb g c) - ∫ (x : Space), V x * cb g c x * cb g c x) + … - ∑ A ∈ range 4, ∑ i ∈ range nU, z (nM + 46 + (A * nU + i)) ^ 2 + (∑ A ∈ range 3, rk g A u + ∑ k ∈ range 16, (∫ (x : Space), cb g (Cf g k) x * u x) ^ 2) - …
  have W := sum_le_sum fun A h => wbound F0 F1 F hg (mem_range.1 h) hw o
  --> W : ∑ i ∈ range 4, ∫ (x : Space), VV g i x * w x ^ 2 ≤ ∑ i ∈ range 4, (th i * Tk w w + ∑ i_1 ∈ range nU, (∫ (x : Space), chi g (nM + 46 + (i * nU + i_1)) x * w x) ^ 2)
  rw [← integral_finsetSum _ (by intros; fp)] at W
  --> W : ∫ (a : Space), ∑ i ∈ range 4, VV g i a * w a ^ 2 ≤ …
  have hV' (x) : ∑ A ∈ range 4, VV g A x = V x := by rw [hV]
  simp only [sum_add_distrib, ← sum_mul, hz, hV'] at W ⊢
  --> W : ∫ (a : Space), V a * w a ^ 2 ≤ (∑ i ∈ range 4, th i) * Tk w w + ∑ x ∈ range 4, ∑ x_1 ∈ range nU, z (nM + 46 + (x * nU + x_1)) ^ 2
  --> ⊢ ∫ (x : Space), V x * u x ^ 2 ≤ …
  have T := Tk_sq 1 (cb_t g c) hw
  --> T : (Tk (fun x => cb g c x + 1 * w x) fun x => cb g c x + 1 * w x) = (Tk (fun x => cb g c x) fun x => cb g c x) + 2 * 1 * Tk (fun x => cb g c x) w + 1 ^ 2 * Tk w w
  simp only [one_mul, ← e, o] at T
  --> T : (Tk (fun x => u x) fun x => u x) = (Tk (fun x => cb g c x) fun x => cb g c x) + 2 * 1 * 0 + 1 ^ 2 * Tk w w
  have I (x) : V x * u x^2 = V x * cb g c x * cb g c x + 2*(V x * cb g c x * w x) + V x * w x^2 := by rw [e]; /-> ⊢ V x * (cb g c x + w x) ^ 2 = V x * cb g c x * cb g c x + 2 * (V x * cb g c x * w x) + V x * w x ^ 2 -/ ring
  simp only [I]; isplit; rw [T]
  --> ⊢ ((∫ (a : Space), V a * cb g c a * cb g c a) + 2 * ∫ (a : Space), V a * cb g c a * w a) + ∫ (a : Space), V a * w a ^ 2 ≤ K0 * ((Tk (fun x => cb g c x) fun x => cb g c x) + 2 * 1 * 0 + 1 ^ 2 * Tk w w) + …
  linarith [mul_le_mul_of_nonneg_right F.1.2 (Tk_nn w)]
end W
end
end

-- Module Up
def Up.Facts : Prop :=
  (∀ «g» : ℕ, «g» < (2 : ℕ) → (∀ «s» : ℕ, «s» < (2 : ℕ) → (∀ «i» : ℕ, «i» < (11 : ℕ) → ((0 : ℝ) < (Numerics.«hW» «g» «s» «i» «i»))))) ∧
  True
section
noncomputable section
namespace W
open QM Real Finset Numerics
def nuc (g : ℕ) := nucleiOf 4 ZZ (RR g)
theorem NR_eq (g) : nuclearRepulsion (nuc g) = NR g := by
  rw [nuc, nuclearRepulsion_nucleiOf, NR]; sc; sc; /-> x✝² : x✝³ ∈ range 4;  x✝ : x✝¹ ∈ range x✝³  ⊢ ZZ x✝³ * ZZ x✝¹ / √(∑ k ∈ range 3, (RR g x✝³ k - RR g x✝¹ k) ^ 2) = ZZ x✝³ * ZZ x✝¹ / √((RR g x✝³ 0 - RR g x✝¹ 0) ^ 2 + (RR g x✝³ 1 - RR g x✝¹ 1) ^ 2 + (RR g x✝³ 2 - RR g x✝¹ 2) ^ 2) -/ simp [sum_range_succ]
theorem tri (n) (f : ℕ → ℕ → ℝ) : ∑ p ∈ range n, ∑ q ∈ range n, f p q = ∑ p ∈ range n, ∑ q ∈ range (p+1), (f p q + if q < p then f q p else 0) := …  -- left out, as it's much like another proof
theorem upper (F : Up.Facts) (g) (hg : g < 2) : (molecule 21 11 (nuc g)).groundEnergy ≤ Eup g := by
  let b p := G (ha p) (pt (hP g p))
  have hb (p) : Trial (b p) := G_trial (by ps)
  have O (s) (hs : s < 2) : Orbitals (11-s) (combine nH b (hU g s)) :=
    orbitals_of_gramSchmidt (fun p _ => hb p) (hS g) (hC g s) (hW g s) (fun p _ q _ => GG (by ps) (by ps))
      (fun j _ i _ => by rw [hW]) (fun i p => by rw [hU]) fun i h => F.1 g hg s hs i (by omega)
  have O0 : Orbitals 11 _ := O 0 (by simp)
  --> O0 : Orbitals 11 (combine nH b (hU g 0))
  have O1 : Orbitals 10 _ := O 1 (by simp)
  --> O1 : Orbitals 10 (combine nH b (hU g 1))
  obtain ⟨t, pl, n⟩ := occupy_spec (N := 21) O0 O1 rfl
  --> t : Trial (occupy 21 11 (combine nH b (hU g 0)) (combine nH b (hU g 1)))
  --> pl : Pauli 11 (occupy 21 11 (combine nH b (hU g 0)) (combine nH b (hU g 1)))
  --> n : ∫ (x : Config 21), occupy 21 11 (combine nH b (hU g 0)) (combine nH b (hU g 1)) x ^ 2 = 1
  refine (regular_molecule _ _ _).groundEnergy_le ((smoothable_pauli 11).admits t pl) (by rw [n]; simp) (le_of_eq ?_)
  --> ⊢ (molecule 21 11 (nuc g)).energy (occupy 21 11 (combine nH b (hU g 0)) (combine nH b (hU g 1))) = Eup g * ∫ (x : Config 21), occupy 21 11 (combine nH b (hU g 0)) (combine nH b (hU g 1)) x ^ 2
  rw [n, mul_one, ← form_self, (elements_molecule 21 11 (nuc g)).density (P := hD g 0) (Q := hD g 1) (fun p _ => hb p) O0 O1 rfl (fun _ _ => rfl) (fun _ _ => rfl), NR_eq, Eup]
  have m (p q x) : b p x * b q x = hK g p q * G (ha p + ha q) (pt (hQ g p q)) x := by
    simp only [b]; rw [G_mul (by ps), pc_pt]; /-> ⊢ rexp (-red (ha p) (ha q) * dd (pt (hP g p)) (pt (hP g q))) * G (ha p + ha q) (pt fun d => (ha p * hP g p d + ha q * hP g q d) / (ha p + ha q)) x = … -/ rfl
  refine congrArg₂ _ (congrArg _ ?_) ?_
  --> ⊢ ∑ p ∈ range nH, ∑ q ∈ range nH, (hD g 0 p q + hD g 1 p q) * form₁ (fun y => -(List.map (fun n => n.1 / ‖y - n.2‖) (nuc g)).sum) (b p) (b q) = ∑ p ∈ range nH, ∑ q ∈ range nH, (hD g 0 p q + hD g 1 p q) * hh g p q
  · refine sum_congr rfl fun p _ => sum_congr rfl fun q _ => congrArg _ ?_
    --> p : ℕ;  x✝¹ : p ∈ range nH;  q : ℕ;  x✝ : q ∈ range nH
    --> ⊢ form₁ (fun y => -(List.map (fun n => n.1 / ‖y - n.2‖) (nuc g)).sum) (b p) (b q) = hh g p q
    have T := TG (a := ha p) (b := ha q) (P := pt (hP g p)) (Q := pt (hP g q)) (by ps) (by ps)
    --> T : Tk (G (ha p) (pt (hP g p))) (G (ha q) (pt (hP g q))) = sT (ha p) (ha q) (dd (pt (hP g p)) (pt (hP g q)))
    rw [Tk, form₁_eq (by fp) (hb p) (hb q)] at T
    --> T : ∑ k, (∫ (x : Space), pd (unit k) (b p) x * pd (unit k) (b q) x) / 2 + ∫ (x : Space), 0 * (b p x * b q x) = …
    simp only [zero_mul, integral_zero, add_zero] at T
    --> T : ∑ k, (∫ (x : Space), pd (unit k) (b p) x * pd (unit k) (b q) x) / 2 = sT (ha p) (ha q) (dd (pt (hP g p)) (pt (hP g q)))
    simp only [nuc, sum_nucleiOf]
    --> ⊢ form₁ (fun y => -∑ x ∈ range 4, ZZ x / ‖y - !₂[RR g x 0, RR g x 1, RR g x 2]‖) (b p) (b q) = hh g p q
    rw [form₁_eq (by fp) (hb p) (hb q), T, hh, sub_eq_add_neg (sT _ _ _)]
    refine congrArg₂ _ rfl ?_
    --> ⊢ ∫ (x : Space), (-∑ x_1 ∈ range 4, ZZ x_1 / ‖x - !₂[RR g x_1 0, RR g x_1 1, RR g x_1 2]‖) * (b p x * b q x) = -∑ A ∈ range 4, ZZ A * (hK g p q * (2 * π / (ha p + ha q) * boys 0 ((ha p + ha q) * ((hQ g p q 0 - RR g A 0) ^ 2 + (hQ g p q 1 - RR g A 1) ^ 2 + (hQ g p q 2 - RR g A 2) ^ 2))))
    simp only [neg_mul, integral_neg, sum_mul, m]
    --> ⊢ -∫ (a : Space), ∑ i ∈ range 4, ZZ i / ‖a - !₂[RR g i 0, RR g i 1, RR g i 2]‖ * (hK g p q * G (ha p + ha q) (pt (hQ g p q)) a) = …
    rw [integral_finsetSum _ (by intros; /-> a✝ : i✝ ∈ range 4  ⊢ Integrable (fun a => ZZ i✝ / ‖a - !₂[RR g i✝ 0, RR g i✝ 1, RR g i✝ 2]‖ * …) volume -/ fp)]
    --> ⊢ -∑ i ∈ range 4, ∫ (a : Space), … = …
    refine congrArg _ (sum_congr rfl fun A _ => ?_)
    --> A : ℕ;  x✝ : A ∈ range 4  ⊢ ∫ (a : Space), ZZ A / ‖a - !₂[RR g A 0, RR g A 1, RR g A 2]‖ * … = …
    have := hermiteGauss_coulomb (l := 0) (p := ha p + ha q) (P := pt (hQ g p q)) (C := pt (RR g A)) (by ps)
    --> this : ∫ (x : Space), 1 / ‖x - pt (RR g A)‖ * hermiteGauss (ha p + ha q) 0 (pt (hQ g p q) - x) = 2 * π / (ha p + ha q) * hermiteCoulomb 0 (ha p + ha q) 0 (pt (hQ g p q) - pt (RR g A))
    simp only [← G_h, hc0] at this
    --> this : ∫ (x : Space), 1 / ‖x - pt (RR g A)‖ * G (ha p + ha q) (pt (hQ g p q)) x = 2 * π / (ha p + ha q) * boys 0 ((ha p + ha q) * dd (pt (hQ g p q)) (pt (RR g A)))
    refine Eq.trans ?_ (congrArg (fun z => ZZ A * (hK g p q * z)) this)
    --> ⊢ … = ZZ A * (hK g p q * ∫ (x : Space), 1 / ‖x - pt (RR g A)‖ * G (ha p + ha q) (pt (hQ g p q)) x)
    simp only [← integral_const_mul, pt]; congr 1; ext x; /-> x : Space  ⊢ ZZ A / ‖x - !₂[RR g A 0, RR g A 1, RR g A 2]‖ * (hK g p q * G (ha p + ha q) !₂[hQ g p q 0, hQ g p q 1, hQ g p q 2] x) = ZZ A * (hK g p q * (1 / ‖x - !₂[RR g A 0, RR g A 1, RR g A 2]‖ * G (ha p + ha q) !₂[hQ g p q 0, hQ g p q 1, hQ g p q 2] x)) -/ ring
  --> ⊢ (∑ p ∈ range nH, ∑ q ∈ range nH, ∑ r ∈ range nH, ∑ s ∈ range nH, ((hD g 0 p q + hD g 1 p q) * (hD g 0 r s + hD g 1 r s) - hD g 0 p s * hD g 0 q r - hD g 1 p s * hD g 1 q r) * ∫ (y : Space) (z : Space), (b p * b q) y * (b r * b s) z / ‖y - z‖) / 2 = π ^ 2 * √π * ∑ p ∈ range nH, ∑ r ∈ range (p + 1), ∑ q ∈ range (p + 1), ∑ s ∈ range (r + 1), (hG2 g p q r s + if r < p then hG2 g r s p q else 0) * hI g p q r s
  · have I (p q r s) : ∫ y, ∫ z, (b p * b q) y * (b r * b s) z / ‖y-z‖ = 2*π^2*√π * hI g p q r s := by
      trans hK g p q * hK g r s * Co (G (ha p + ha q) (pt (hQ g p q))) (G (ha r + ha s) (pt (hQ g r s)))
      --> ⊢ … = hK g p q * hK g r s * Co (G (ha p + ha q) (pt (hQ g p q))) (G (ha r + ha s) (pt (hQ g r s)))
      · simp only [Co, ← integral_const_mul, Pi.mul_apply, m]; congr 1; ext y; congr 1; ext z; /-> y z : Space  ⊢ hK g p q * G (ha p + ha q) (pt (hQ g p q)) y * (hK g r s * G (ha r + ha s) (pt (hQ g r s)) z) / ‖y - z‖ = hK g p q * hK g r s * (G (ha p + ha q) (pt (hQ g p q)) y * G (ha r + ha s) (pt (hQ g r s)) z / ‖y - z‖) -/ ring
      --> ⊢ hK g p q * hK g r s * Co (G (ha p + ha q) (pt (hQ g p q))) (G (ha r + ha s) (pt (hQ g r s))) = 2 * π ^ 2 * √π * hI g p q r s
      rw [CoG (by ps) (by ps), mul_left_comm]; /-> ⊢ 2 * π ^ 2 * √π * (hK g p q * hK g r s * sC (ha p + ha q) (ha r + ha s) (dd (pt (hQ g p q)) (pt (hQ g r s)))) = 2 * π ^ 2 * √π * hI g p q r s -/ rfl
    have nz : 2*π^2*√π ≠ 0 := by positivity
    have s1 (p q r s) : hI g q p r s = hI g p q r s := mul_left_cancel₀ nz (by rw [← I, ← I, mul_comm (b p)])
    have s2 (p q r s) : hI g p q s r = hI g p q r s := mul_left_cancel₀ nz (by rw [← I, ← I, mul_comm (b r)])
    trans π^2*√π * ∑ p ∈ range nH, ∑ q ∈ range nH, ∑ r ∈ range nH, ∑ s ∈ range nH, hG g p q r s * hI g p q r s
    --> ⊢ … = π ^ 2 * √π * ∑ p ∈ range nH, ∑ q ∈ range nH, ∑ r ∈ range nH, ∑ s ∈ range nH, hG g p q r s * hI g p q r s
    · simp only [I, mul_sum, sum_div, hG]; sc; sc; sc; sc; ring
    --> ⊢ π ^ 2 * √π * ∑ p ∈ range nH, ∑ q ∈ range nH, ∑ r ∈ range nH, ∑ s ∈ range nH, hG g p q r s * hI g p q r s = …
    have J (p q) : ∑ r ∈ range nH, ∑ s ∈ range nH, hG g p q r s * hI g p q r s = ∑ r ∈ range nH, ∑ s ∈ range (r+1), hG1 g p q r s * hI g p q r s := by
      rw [tri]; refine sum_congr rfl fun r _ => sum_congr rfl fun s _ => ?_
      --> r : ℕ;  x✝¹ : r ∈ range nH;  s : ℕ;  x✝ : s ∈ range (r + 1)
      --> ⊢ (hG g p q r s * hI g p q r s + if s < r then hG g p q s r * hI g p q s r else 0) = hG1 g p q r s * hI g p q r s
      rw [hG1, s2 p q r s]; /-> ⊢ (hG g p q r s * hI g p q r s + if s < r then hG g p q s r * hI g p q r s else 0) = (hG g p q r s + if s < r then hG g p q s r else 0) * hI g p q r s -/ split_ifs <;> ring
    simp only [J]; rw [tri]
    --> ⊢ π ^ 2 * √π * ∑ p ∈ range nH, ∑ q ∈ range (p + 1), (∑ r ∈ range nH, ∑ s ∈ range (r + 1), hG1 g p q r s * hI g p q r s + if q < p then ∑ r ∈ range nH, ∑ s ∈ range (r + 1), hG1 g q p r s * hI g q p r s else 0) = …
    refine congrArg _ ?_
    --> ⊢ ∑ p ∈ range nH, ∑ q ∈ range (p + 1), (∑ r ∈ range nH, ∑ s ∈ range (r + 1), hG1 g p q r s * hI g p q r s + if q < p then ∑ r ∈ range nH, ∑ s ∈ range (r + 1), hG1 g q p r s * hI g q p r s else 0) = ∑ p ∈ range nH, ∑ r ∈ range (p + 1), ∑ q ∈ range (p + 1), ∑ s ∈ range (r + 1), (hG2 g p q r s + if r < p then hG2 g r s p q else 0) * hI g p q r s
    have s3 (p q r s) : hI g r s p q = hI g p q r s := mul_left_cancel₀ nz (by
      --> p q r s : ℕ  ⊢ 2 * π ^ 2 * √π * hI g r s p q = 2 * π ^ 2 * √π * hI g p q r s
      rw [← I, ← I]
      --> ⊢ ∫ (y : Space) (z : Space), (b r * b s) y * (b p * b q) z / ‖y - z‖ = ∫ (y : Space) (z : Space), (b p * b q) y * (b r * b s) z / ‖y - z‖
      exact (posKernel_coulomb (u := fun a : ℕ × ℕ => b a.1 * b a.2) fun a => (hb a.1).rapid.mul_slow (hb a.2).rapid.slow).symm (r,s) (p,q))
    trans ∑ p ∈ range nH, ∑ r ∈ range nH, ∑ q ∈ range (p+1), ∑ s ∈ range (r+1), hG2 g p q r s * hI g p q r s
    --> ⊢ … = ∑ p ∈ range nH, ∑ r ∈ range nH, ∑ q ∈ range (p + 1), ∑ s ∈ range (r + 1), hG2 g p q r s * hI g p q r s
    · refine sum_congr rfl fun p _ => Eq.trans (sum_congr rfl fun q _ => ?_) sum_comm
      --> p : ℕ;  x✝¹ : p ∈ range nH;  q : ℕ;  x✝ : q ∈ range (p + 1)
      --> ⊢ … = ∑ y ∈ range nH, ∑ s ∈ range (y + 1), hG2 g p q y s * hI g p q y s
      unfold hG2; /-> ⊢ … = ∑ y ∈ range nH, ∑ s ∈ range (y + 1), (hG1 g p q y s + if q < p then hG1 g q p y s else 0) * hI g p q y s -/ split_ifs <;> simp only [s1 p q, add_mul, sum_add_distrib, add_zero]
    --> ⊢ ∑ p ∈ range nH, ∑ r ∈ range nH, ∑ q ∈ range (p + 1), ∑ s ∈ range (r + 1), hG2 g p q r s * hI g p q r s = …
    rw [tri]; refine sum_congr rfl fun p _ => sum_congr rfl fun r _ => ?_
    --> p : ℕ;  x✝¹ : p ∈ range nH;  r : ℕ;  x✝ : r ∈ range (p + 1)
    --> ⊢ (… + if r < p then ∑ q ∈ range (r + 1), ∑ s ∈ range (p + 1), hG2 g r q p s * hI g r q p s else 0) = …
    split_ifs
    --> h✝ : r < p
    --> ⊢ … + … = ∑ x ∈ range (p + 1), ∑ x_1 ∈ range (r + 1), (hG2 g p x r x_1 + hG2 g r x_1 p x) * hI g p x r x_1
    · rw [sum_comm (s := range (r+1)), ← sum_add_distrib]; sc; rw [← sum_add_distrib]; sc; rw [s3 p _ r]; /-> x✝² : x✝³ ∈ range (p + 1);  x✝ : x✝¹ ∈ range (r + 1)  ⊢ hG2 g p x✝³ r x✝¹ * hI g p x✝³ r x✝¹ + hG2 g r x✝¹ p x✝³ * hI g p x✝³ r x✝¹ = (hG2 g p x✝³ r x✝¹ + hG2 g r x✝¹ p x✝³) * hI g p x✝³ r x✝¹ -/ ring
    --> h✝ : ¬r < p
    --> ⊢ … + 0 = ∑ x ∈ range (p + 1), ∑ x_1 ∈ range (r + 1), (hG2 g p x r x_1 + 0) * hI g p x r x_1
    · simp only [add_zero]
end W
end
end

-- Module Main
def Main.Facts : Prop :=
  (∀ «g» : ℕ, «g» < (2 : ℕ) → (∀ «A» : ℕ, «A» < (3 : ℕ) → (Numerics.psd (5 : ℕ) fun «i» «j» : ℕ => ((if («i» = «j») then ((1 : ℝ)) else (0 : ℝ)) - (Numerics.«SO» «g» «A» «i» «j»))))) ∧
  (((-(13.75575 : ℝ)) ≤ (((Numerics.«Elo» (0 : ℕ))) - ((Numerics.«Eup» (1 : ℕ))))) ∧ ((((Numerics.«Eup» (0 : ℕ))) - ((Numerics.«Elo» (1 : ℕ)))) < (13.662548 : ℝ))) ∧
  True
theorem Facts.Rad (h : _root_.Facts) : Rad.Facts :=
  ⟨h.1, h.2.1, h.2.2.1, h.2.2.2.1, h.2.2.2.2.1, trivial⟩
theorem Facts.Pot (h : _root_.Facts) : Pot.Facts :=
  ⟨h.2.2.2.2.2.1, h.2.2.2.2.2.2.1, h.2.2.2.2.2.2.2.1, trivial⟩
theorem Facts.Count (h : _root_.Facts) : Count.Facts :=
  ⟨h.2.2.2.2.2.2.2.2.1, h.2.2.2.2.2.2.2.2.2.1, h.2.2.2.2.2.2.2.2.2.2.1, trivial⟩
theorem Facts.One (h : _root_.Facts) : One.Facts := …  -- left out, as it's much like another proof
theorem Facts.Up (h : _root_.Facts) : Up.Facts :=
  ⟨h.2.2.2.2.2.2.2.2.2.2.2.2.2.2.1, trivial⟩
theorem Facts.Main (h : _root_.Facts) : Main.Facts :=
  ⟨h.2.2.2.2.2.2.2.2.2.2.2.2.2.2.2.1, h.2.2.2.2.2.2.2.2.2.2.2.2.2.2.2.2.1, trivial⟩
section
noncomputable section
namespace W
open QM Real Finset Numerics
variable {g A : ℕ}
def ip (f h : Space → ℝ) := ∫ x, f x * h x
theorem ip_c (f h) : ip f h = ip h f := by simp only [ip, mul_comm]
theorem ip_nn (f) : 0 ≤ ip f f := integral_nonneg fun _ => mul_self_nonneg _
section
variable {φ : ℕ → Space → ℝ} {U B u : Space → ℝ}
def gv (φ : ℕ → Space → ℝ) (v : Space → ℝ) (x : Space) := 2 * v x - ∑ j ∈ range 5, ip (φ j) v * φ j x
theorem gv_r (hφ : ∀ i, Rapid (φ i)) {v} (hv : Rapid v) : Rapid (gv φ v) := by unfold gv; /-> ⊢ Rapid fun x => 2 * v x - ∑ j ∈ range 5, ip (φ j) v * φ j x -/ fp
theorem gv_ip (hφ : ∀ i, Rapid (φ i)) {v} (hv : Rapid v) (hu : Rapid u) : ip (gv φ v) u = 2 * ip v u - ∑ j ∈ range 5, ip (φ j) v * ip (φ j) u := by
  rw [ip]; simp only [gv, sub_mul, sum_mul, mul_assoc]; isplit; /-> ⊢ (2 * ∫ (a : Space), v a * u a) - ∑ x ∈ range 5, ip (φ x) v * ∫ (a : Space), φ x a * u a = … -/ rfl
def fv (d : ℝ) (p q : Space → ℝ) (x : Space) := d * p x - 1/2 * q x
theorem fv_r {d p q} (hp : Rapid p) (hq : Rapid q) : Rapid (fv d p q) := by unfold fv; /-> ⊢ Rapid fun x => d * p x - 1 / 2 * q x -/ fp
theorem fv_ip {d p q} (hp : Rapid p) (hq : Rapid q) (hu : Rapid u) : ip (fv d p q) u = d * ip p u - 1/2 * ip q u := by
  simp only [ip, fv, sub_mul, mul_assoc]; /-> ⊢ ∫ (x : Space), d * (p x * u x) - 1 / 2 * (q x * u x) = (d * ∫ (x : Space), p x * u x) - 1 / 2 * ∫ (x : Space), q x * u x -/ isplit
theorem core (hφ : ∀ i, Rapid (φ i)) (hU : Rapid U) (hB : Rapid B) (U0 : ∀ x, 0 ≤ U x) {d : ℕ → ℝ} (dp : ∀ i, 0 < d i)
    (S : ∀ c : ℕ → ℝ, ∑ i ∈ range 5, ∑ j ∈ range 5, c i * ip (φ i) (φ j) * c j ≤ ∑ i ∈ range 5, c i^2) :
    ∃ f : ℕ → Space → ℝ, (∀ i, Rapid (f i)) ∧ (∀ u, Rapid u →
      ∑ i ∈ range 5, (d i * (ip (φ i) u * ip (φ i) u) + 2 * (ip (φ i) u * ip (fun x => B x * φ i x) u) - ∑ j ∈ range 5, ip (fun x => B x * φ i x) (φ j) * (ip (φ i) u * ip (φ j) u)) ≤ (∫ x, U x * u x^2) + ∑ i ∈ range 5, 1/d i * ip (f i) u^2) ∧
      ∑ i ∈ range 5, 1/d i * ip (f i) (f i) ≤ ∑ i ∈ range 5, (d i * ip (φ i) (φ i) + 2 * ip (fun x => B x * φ i x) (φ i) - ∑ j ∈ range 5, ip (fun x => B x * φ i x) (φ j) * ip (φ i) (φ j)) - (∫ x, U x * ∑ i ∈ range 5, φ i x^2) + ∫ x, (∑ i ∈ range 5, φ i x^2/d i) * (U x - B x)^2 := by
  let v i x := U x * φ i x - B x * φ i x
  have hv (i) : Rapid (v i) := by unfold v; /-> ⊢ Rapid fun x => U x * φ i x - B x * φ i x -/ fp
  have hg (i) := gv_r hφ (hv i)
  --> hg : ∀ (i : ℕ), Rapid (gv φ (v i))
  have vi (i) {u} (h : Rapid u) : ip (v i) u = ip (fun x => U x * φ i x) u - ip (fun x => B x * φ i x) u := by
    simp only [ip, v, sub_mul]; /-> ⊢ ∫ (x : Space), U x * φ i x * u x - B x * φ i x * u x = (∫ (x : Space), U x * φ i x * u x) - ∫ (x : Space), B x * φ i x * u x -/ isplit
  have gi (i) {u} (h : Rapid u) : ip (gv φ (v i)) u = 2 * (ip (fun x => U x * φ i x) u - ip (fun x => B x * φ i x) u) - (∑ j ∈ range 5, ip (fun x => U x * φ i x) (φ j) * ip (φ j) u - ∑ j ∈ range 5, ip (fun x => B x * φ i x) (φ j) * ip (φ j) u) := by
    rw [gv_ip hφ (hv i) h, vi i h, ← sum_sub_distrib]; congr 1; sc; /-> x✝ : x✝¹ ∈ range 5  ⊢ ip (φ x✝¹) (v i) * ip (φ x✝¹) u = ip (fun x => U x * φ i x) (φ x✝¹) * ip (φ x✝¹) u - ip (fun x => B x * φ i x) (φ x✝¹) * ip (φ x✝¹) u -/ rw [ip_c, vi i (hφ _), sub_mul]
  refine ⟨fun i => fv (d i) (φ i) (gv φ (v i)), fun i => fv_r (hφ i) (hg i), fun u hu => ?_, ?_⟩
  --> u : Space → ℝ;  hu : Rapid u
  --> ⊢ … ≤ (∫ (x : Space), U x * u x ^ 2) + ∑ i ∈ range 5, 1 / d i * ip ((fun i => fv (d i) (φ i) (gv φ (v i))) i) u ^ 2
  · simp only [fv_ip (hφ _) (hg _) hu]
    --> ⊢ … ≤ (∫ (x : Space), U x * u x ^ 2) + ∑ x ∈ range 5, 1 / d x * (d x * ip (φ x) u - 1 / 2 * ip (gv φ (v x)) u) ^ 2
    obtain ⟨c, hc⟩ : ∃ c : ℕ → ℝ, ∀ i, ip (φ i) u = c i := ⟨_, fun _ => rfl⟩
    have P : ∫ x, ∑ i ∈ range 5, c i * (2 * (U x * φ i x * u x) - ∑ j ∈ range 5, c j * (U x * φ i x * φ j x)) ≤ ∫ x, U x * u x^2 :=
      integral_mono (by fp) (by fp) fun x => by
        --> x : Space
        --> ⊢ ∑ i ∈ range 5, c i * (2 * (U x * φ i x * u x) - ∑ j ∈ range 5, c j * (U x * φ i x * φ j x)) ≤ U x * u x ^ 2
        have := mul_nonneg (U0 x) (sq_nonneg (u x - ∑ i ∈ range 5, c i * φ i x))
        --> this : 0 ≤ U x * (u x - ∑ i ∈ range 5, c i * φ i x) ^ 2
        simp only [sum_range_succ, sum_range_zero] at this ⊢; /-> this : 0 ≤ U x * (u x - (0 + c 0 * φ 0 x + c 1 * φ 1 x + c 2 * φ 2 x + c 3 * φ 3 x + c 4 * φ 4 x)) ^ 2  ⊢ (long) -/ linarith
    refine le_trans ?_ (add_le_add P le_rfl)
    --> ⊢ … ≤ (∫ (x : Space), ∑ i ∈ range 5, c i * (2 * (U x * φ i x * u x) - ∑ j ∈ range 5, c j * (U x * φ i x * φ j x))) + …
    isplit; rw [← sum_add_distrib]; refine sum_le_sum fun i _ => ?_
    --> i : ℕ;  x✝ : i ∈ range 5
    --> ⊢ … - … ≤ c i * ((2 * ∫ (a : Space), U a * φ i a * u a) - ∑ x ∈ range 5, c x * ∫ (a : Space), U a * φ i a * φ x a) + 1 / d i * (d i * ip (φ i) u - 1 / 2 * ip (gv φ (v i)) u) ^ 2
    have q (y) : d i * (c i * c i) - c i * y ≤ 1/d i * (d i * c i - 1/2*y)^2 := by
      rw [one_div_mul_eq_div, le_div_iff₀ (dp i)]; /-> ⊢ (d i * (c i * c i) - c i * y) * d i ≤ (d i * c i - 1 / 2 * y) ^ 2 -/ linarith [sq_nonneg y]
    simp only [hc]; refine le_trans (le_of_eq ?_) (add_le_add le_rfl (q _))
    --> ⊢ d i * (c i * c i) + 2 * (c i * ip (fun x => B x * φ i x) u) - ∑ x ∈ range 5, ip (fun x => B x * φ i x) (φ x) * (c i * c x) = … + (d i * (c i * c i) - c i * ip (gv φ (v i)) u)
    simp only [gi i hu, hc]; simp only [ip, sum_range_succ, sum_range_zero]; ring
  --> ⊢ ∑ i ∈ range 5, 1 / d i * ip ((fun i => fv (d i) (φ i) (gv φ (v i))) i) ((fun i => fv (d i) (φ i) (gv φ (v i))) i) ≤ …
  · have P : ∫ x, U x * ∑ i ∈ range 5, φ i x^2 ≤ ∫ x, ∑ i ∈ range 5, (2 * (U x * φ i x * φ i x) - ∑ j ∈ range 5, ip (φ i) (φ j) * (U x * φ i x * φ j x)) :=
      integral_mono (by fp) (by fp) fun x => by
        --> x : Space
        --> ⊢ U x * ∑ i ∈ range 5, φ i x ^ 2 ≤ ∑ i ∈ range 5, (2 * (U x * φ i x * φ i x) - ∑ j ∈ range 5, ip (φ i) (φ j) * (U x * φ i x * φ j x))
        have := mul_le_mul_of_nonneg_left (S fun i => φ i x) (U0 x)
        --> this : U x * ∑ i ∈ range 5, ∑ j ∈ range 5, φ i x * ip (φ i) (φ j) * φ j x ≤ U x * ∑ i ∈ range 5, φ i x ^ 2
        simp only [sum_range_succ, sum_range_zero] at this ⊢; linarith
    have R (x) : (∑ i ∈ range 5, φ i x^2/d i) * (U x - B x)^2 = ∑ i ∈ range 5, 1/d i * (v i x * v i x) := by rw [sum_mul]; sc; simp only [v]; /-> x✝¹ : ℕ;  x✝ : x✝¹ ∈ range 5  ⊢ φ x✝¹ x ^ 2 / d x✝¹ * (U x - B x) ^ 2 = 1 / d x✝¹ * ((U x * φ x✝¹ x - B x * φ x✝¹ x) * (U x * φ x✝¹ x - B x * φ x✝¹ x)) -/ ring
    refine le_trans ?_ (add_le_add (sub_le_sub_left P _) le_rfl)
    --> ⊢ … ≤ (… - ∫ (x : Space), ∑ i ∈ range 5, (2 * (U x * φ i x * φ i x) - ∑ j ∈ range 5, ip (φ i) (φ j) * (U x * φ i x * φ j x))) + …
    simp only [R]; clear_value v; isplit; rw [← sum_sub_distrib, ← sum_add_distrib]; refine sum_le_sum fun i _ => ?_
    --> i : ℕ;  x✝ : i ∈ range 5
    --> ⊢ 1 / d i * ip (fv (d i) (φ i) (gv φ (v i))) (fv (d i) (φ i) (gv φ (v i))) ≤ … - … - ((2 * ∫ (a : Space), U a * φ i a * φ i a) - ∑ x ∈ range 5, ip (φ i) (φ x) * ∫ (a : Space), U a * φ i a * φ x a) + 1 / d i * ∫ (a : Space), v i a * v i a
    have N : ip (gv φ (v i)) (gv φ (v i)) ≤ 4 * ip (v i) (v i) := by
      rw [gv_ip hφ (hv i) (hg i)]; simp only [ip_c _ (gv φ (v i)), gv_ip hφ (hv i) (hv i), gv_ip hφ (hv i) (hφ _), ip_c (v i) (φ _)]
      --> ⊢ 2 * (2 * ip (v i) (v i) - ∑ j ∈ range 5, ip (φ j) (v i) * ip (φ j) (v i)) - ∑ x ∈ range 5, ip (φ x) (v i) * (2 * ip (φ x) (v i) - ∑ j ∈ range 5, ip (φ j) (v i) * ip (φ j) (φ x)) ≤ 4 * ip (v i) (v i)
      have a := S fun j => ip (φ j) (v i)
      --> a : ∑ i_1 ∈ range 5, ∑ j ∈ range 5, ip (φ i_1) (v i) * ip (φ i_1) (φ j) * ip (φ j) (v i) ≤ ∑ i_1 ∈ range 5, ip (φ i_1) (v i) ^ 2
      have b : 0 ≤ ∑ j ∈ range 5, ip (φ j) (v i)^2 := by positivity
      simp only [sum_range_succ, sum_range_zero] at a b ⊢; /-> b : 0 ≤ 0 + ip (φ 0) (v i) ^ 2 + ip (φ 1) (v i) ^ 2 + ip (φ 2) (v i) ^ 2 + ip (φ 3) (v i) ^ 2 + ip (φ 4) (v i) ^ 2  ⊢ (long) -/ linarith
    trans d i * ip (φ i) (φ i) - ip (gv φ (v i)) (φ i) + 1/d i * ip (v i) (v i)
    --> ⊢ … ≤ d i * ip (φ i) (φ i) - ip (gv φ (v i)) (φ i) + 1 / d i * ip (v i) (v i)
    · rw [fv_ip (hφ i) (hg i) (fv_r (hφ i) (hg i))]; simp only [ip_c _ (fv _ _ _), fv_ip (hφ i) (hg i) (hφ i), fv_ip (hφ i) (hg i) (hg i), ip_c (φ i) (gv _ _)]
      --> ⊢ 1 / d i * (d i * (d i * ip (φ i) (φ i) - 1 / 2 * ip (gv φ (v i)) (φ i)) - 1 / 2 * (d i * ip (gv φ (v i)) (φ i) - 1 / 2 * ip (gv φ (v i)) (gv φ (v i)))) ≤ …
      have := dp i; field_simp; /-> this : 0 < d i  ⊢ d i * 2 * (d i * ip (φ i) (φ i) * 2 - ip (gv φ (v i)) (φ i)) - (d i * 2 * ip (gv φ (v i)) (φ i) - ip (gv φ (v i)) (gv φ (v i))) ≤ 2 ^ 2 * (d i * (d i * ip (φ i) (φ i) - ip (gv φ (v i)) (φ i)) + ip (v i) (v i)) -/ linarith
    --> ⊢ d i * ip (φ i) (φ i) - ip (gv φ (v i)) (φ i) + 1 / d i * ip (v i) (v i) ≤ …
    · rw [gi i (hφ i)]; simp only [sum_range_succ, sum_range_zero]; rw [ip_c (φ 0) (φ i), ip_c (φ 1) (φ i), ip_c (φ 2) (φ i), ip_c (φ 3) (φ i), ip_c (φ 4) (φ i)]; simp only [ip]; linarith
end
theorem atomb (F0 : Rad.Facts) (F : Main.Facts) (hg : g < 2) (J x) (A) : ∃ f : ℕ → Space → ℝ, A < 3 → (∀ i, Rapid (f i)) ∧
    (∀ u, Rapid u → rk g A u ≤ (∫ y, UU g A J x y * u y^2) + ∑ i ∈ range 5, 1/De A (min i 2) * ip (f i) u^2) ∧
    ∑ i ∈ range 5, 1/De A (min i 2) * ip (f i) (f i) ≤ CA g A + (Pay g A J x - ∑ k ∈ J, w3 g A (x k)) := by
  by_cases hA : A < 3
  swap; /-> hA : ¬A < 3 -/ exact ⟨0, fun h => (hA h).elim⟩
  --> hA : A < 3
  have so {i j} (h : i < 5) (k : j < 5) : SO g A i j = ip (phi g A i) (phi g A j) := by simp only [SO, BS_eq, Ba3 hA h, Ba3 hA k, ip]
  have uo {i j} (h : i < 5) (k : j < 5) : UO g A i j = ip (fun x => Ub g A x * phi g A i x) (phi g A j) := by simp only [UO, BS_eq, Ba4 hA h, Ba3 hA k, ip]
  obtain ⟨f, r, a, b⟩ := core (φ := phi g A) (U := UU g A J x) (B := Ub g A) (d := fun i => De A (min i 2)) (fun i => (phi_t ..).rapid) UU_r (Ub_t ..).rapid
    (fun z => sum_nonneg fun j h => mul_nonneg (mul_nonneg (cc_pos _).le (ok F0 g hA (mem_range.1 h) z).et) (sum_nonneg fun _ _ => G_pos.le)) (fun i => by ps) fun c => by
      --> c : ℕ → ℝ
      --> ⊢ ∑ i ∈ range 5, ∑ j ∈ range 5, c i * ip (phi g A i) (phi g A j) * c j ≤ ∑ i ∈ range 5, c i ^ 2
      have := quad_le (F.1 g hg A hA) c
      --> this : quad 5 (SO g A) c ≤ quad 5 (fun i j => if i = j then 1 else 0) c
      rw [quad_diagonal, quad_congr fun i h j k => so h k] at this; /-> this : quad 5 (fun i j => ip (phi g A i) (phi g A j)) c ≤ ∑ i ∈ range 5, 1 * c i ^ 2 -/ simpa [quad] using this
  --> f : ℕ → Space → ℝ;  r : ∀ (i : ℕ), Rapid (f i)
  --> a : ∀ (u : Space → ℝ), Rapid u → ∑ i ∈ range 5, (De A (min i 2) * (ip (phi g A i) u * ip (phi g A i) u) + 2 * (ip (phi g A i) u * ip (fun x => Ub g A x * phi g A i x) u) - ∑ j ∈ range 5, ip (fun x => Ub g A x * phi g A i x) (phi g A j) * (ip (phi g A i) u * ip (phi g A j) u)) ≤ (∫ (x_1 : Space), UU g A J x x_1 * u x_1 ^ 2) + ∑ i ∈ range 5, 1 / De A (min i 2) * ip (f i) u ^ 2
  refine ⟨f, fun _ => ⟨r, fun u h => le_trans (le_of_eq ?_) (a u h), b.trans ?_⟩⟩
  --> u : Space → ℝ;  h : Rapid u
  --> ⊢ rk g A u = ∑ i ∈ range 5, (De A (min i 2) * (ip (phi g A i) u * ip (phi g A i) u) + 2 * (ip (phi g A i) u * ip (fun x => Ub g A x * phi g A i x) u) - ∑ j ∈ range 5, ip (fun x => Ub g A x * phi g A i x) (phi g A j) * (ip (phi g A i) u * ip (phi g A j) u))
  · exact sum_congr rfl fun i h => congrArg₂ _ rfl (sum_congr rfl fun j k => by rw [uo (mem_range.1 h) (mem_range.1 k)]; /-> i : ℕ;  h : i ∈ range 5;  j : ℕ;  k : j ∈ range 5  ⊢ … * ((∫ (x : Space), phi g A i x * u x) * ∫ (x : Space), phi g A j x * u x) = ip (fun x => Ub g A x * phi g A i x) (phi g A j) * … -/ rfl)
  --> ⊢ (∑ i ∈ range 5, (De A (min i 2) * ip (phi g A i) (phi g A i) + 2 * ip (fun x => Ub g A x * phi g A i x) (phi g A i) - ∑ j ∈ range 5, ip (fun x => Ub g A x * phi g A i x) (phi g A j) * ip (phi g A i) (phi g A j)) - ∫ (x_1 : Space), UU g A J x x_1 * ∑ i ∈ range 5, phi g A i x_1 ^ 2) + ∫ (x_1 : Space), (∑ i ∈ range 5, phi g A i x_1 ^ 2 / De A (min i 2)) * (UU g A J x x_1 - Ub g A x_1) ^ 2 ≤ …
  have p := payb (g := g) (I := J) (x := x) F0 hA
  --> p : ∫ (z : Space), Rf g A z * (UU g A J x z - Ub g A z) ^ 2 ≤ Pay g A J x + 101 * (eU A + 3e-3) ^ 2 * ∫ (z : Space), Rf g A z
  have q : ∑ k ∈ J, w3 g A (x k) ≤ ∫ z, UU g A J x z * ∑ i ∈ range 5, phi g A i z^2 := by
    rw [← w3_eq]; exact integral_mono (by fp) (by fp) fun z => mul_le_mul_of_nonneg_left (ok2 F0 g hA z).1
      (sum_nonneg fun j h => mul_nonneg (mul_nonneg (cc_pos _).le (ok F0 g hA (mem_range.1 h) z).et) (sum_nonneg fun _ _ => G_pos.le))
  have R : ∫ z, Rf g A z = ∑ i ∈ range 5, ip (phi g A i) (phi g A i) / De A (min i 2) := by simp only [Rf, sq, ip]; /-> ⊢ ∫ (z : Space), ∑ x ∈ range 5, phi g A x z * phi g A x z / De A (min x 2) = ∑ i ∈ range 5, (∫ (x : Space), phi g A i x * phi g A i x) / De A (min i 2) -/ isplit
  refine (add_le_add (sub_le_sub_left q _) p).trans_eq ?_
  --> ⊢ … - ∑ k ∈ J, w3 g A (x k) + (Pay g A J x + 101 * (eU A + 3e-3) ^ 2 * ∫ (z : Space), Rf g A z) = …
  rw [R, CA]; simp (disch := decide) only [sum_range_succ, sum_range_zero, so, uo]; ring
def vv (g : ℕ) (y : Space) := v1 g y - se + ∑ A ∈ range 3, w3 g A y - ∑ A ∈ range 4, ZZ A / ‖y - Rn g A‖
@[fun_prop] theorem vv_w : Weight fun y => vv g y := by unfold vv; /-> ⊢ Weight fun y => v1 g y - se + ∑ A ∈ range 3, w3 g A y - ∑ A ∈ range 4, ZZ A / ‖y - Rn g A‖ -/ fp
structure FF : Prop where
  r : Rad.Facts
  p : Pot.Facts
  c : Count.Facts
  o : One.Facts
  m : Main.Facts
theorem oneb2 (F : FF) (hg : g < 2) {u} (hu : Test u) : -e0 * ∫ y, u y^2 ≤ Tk u u + (∫ y, vv g y * u y^2) + (∑ A ∈ range 3, rk g A u + ∑ k ∈ range 16, (∫ x, cb g (Cf g k) x * u x)^2) := by
  have a := oneb F.r F.c F.o hg hu.trial
  --> a : ∫ (x : Space), (∑ A ∈ range 4, VV g A x) * u x ^ 2 ≤ K0 * Tk u u + (∑ A ∈ range 3, rk g A u + ∑ k ∈ range 16, (∫ (x : Space), cb g (Cf g k) x * u x) ^ 2)
  have b : ∫ y, -e0 * u y^2 ≤ ∫ y, (vv g y * u y^2 + (∑ A ∈ range 4, VV g A y) * u y^2 + ∑ A ∈ range 4, ZZ A * exp (lr A)/4 * (1/‖y - Rn g A‖^2 * u y^2)) := by
    refine integral_mono_ae (by fp) (by fp) ?_
    --> ⊢ (fun y => -e0 * u y ^ 2) ≤ᵐ[volume] fun y => …
    filter_upwards [ae_all_iff.2 fun A => volume.ae_ne (Rn g A)] with y h
    --> y : Space;  h : ∀ (i : ℕ), y ≠ Rn g i  ⊢ -e0 * u y ^ 2 ≤ …
    simp only [← mul_assoc, ← sum_mul, ← add_mul]; refine mul_le_mul_of_nonneg_right ?_ (sq_nonneg _)
    --> ⊢ -e0 ≤ vv g y + ∑ A ∈ range 4, VV g A y + ∑ i ∈ range 4, ZZ i * rexp (lr i) / 4 * (1 / ‖y - Rn g i‖ ^ 2)
    have := sum_le_sum fun A k => potb F.r F.p (mem_range.1 k) (h A)
    --> this : ∑ i ∈ range 4, ZZ i / ‖y - Rn g i‖ ≤ ∑ i ∈ range 4, (ZZ i * rexp (lr i) / 4 * (1 / ‖y - Rn g i‖ ^ 2) + ((∑ j ∈ range 28, wG g i j y + if i < 3 then ∑ j ∈ range 13, wL g i j y + w3 g i y else 0) + VV g i y + off i))
    have s (f : ℕ → ℝ) : ∑ A ∈ range 4, (if A < 3 then f A else 0) = ∑ A ∈ range 3, f A := by simp [sum_range_succ]
    simp only [sum_add_distrib, s] at this
    --> this : ∑ i ∈ range 4, ZZ i / ‖y - Rn g i‖ ≤ ∑ x ∈ range 4, ZZ x * rexp (lr x) / 4 * (1 / ‖y - Rn g x‖ ^ 2) + (∑ x ∈ range 4, ∑ j ∈ range 28, wG g x j y + (∑ x ∈ range 3, ∑ j ∈ range 13, wL g x j y + ∑ x ∈ range 3, w3 g x y) + ∑ x ∈ range 4, VV g x y + ∑ x ∈ range 4, off x)
    rw [vv, v1, se, e0, sum_comm]; /-> ⊢ -(∑ A ∈ range 4, off A + ∑ j ∈ range 28, cc j / 2) ≤ ∑ y_1 ∈ range 4, ∑ x ∈ range 28, wG g y_1 x y + ∑ A ∈ range 3, ∑ j ∈ range 13, wL g A j y - ∑ j ∈ range 28, cc j / 2 + ∑ A ∈ range 3, w3 g A y - ∑ A ∈ range 4, ZZ A / ‖y - Rn g A‖ + ∑ A ∈ range 4, VV g A y + … -/ linarith
  have c : ∑ A ∈ range 4, ZZ A * exp (lr A)/4 * ∫ y, 1/‖y - Rn g A‖^2 * u y^2 ≤ (∑ A ∈ range 4, 2 * ZZ A * exp (lr A)) * Tk u u := by
    rw [sum_mul]; /-> ⊢ … ≤ ∑ i ∈ range 4, 2 * ZZ i * rexp (lr i) * Tk u u -/ exact sum_le_sum fun A _ => (mul_le_mul_of_nonneg_left (hardy hu _) (by ps)).trans_eq (by rw [Tk_self]; /-> A : ℕ;  x✝ : A ∈ range 4  ⊢ ZZ A * rexp (lr A) / 4 * (4 * ∫ (x : Space), gradSq u x) = 2 * ZZ A * rexp (lr A) * ((∫ (x : Space), gradSq u x) / 2) -/ ring)
  revert b; isplit; intro b; rw [K0] at a; /-> a : … ≤ (1 - ∑ A ∈ range 4, 2 * ZZ A * rexp (lr A)) * Tk u u + …;  b : -e0 * ∫ (a : Space), u a ^ 2 ≤ ((∫ (a : Space), vv g a * u a ^ 2) + ∫ (a : Space), (∑ A ∈ range 4, VV g A a) * u a ^ 2) + ∑ x ∈ range 4, ZZ x * rexp (lr x) / 4 * ∫ (a : Space), 1 / ‖a - Rn g x‖ ^ 2 * u a ^ 2  ⊢ -e0 * ∫ (a : Space), u a ^ 2 ≤ (Tk u u + ∫ (a : Space), vv g a * u a ^ 2) + … -/ linarith
def E1 (g : ℕ) (J : Finset (Fin 21)) (x : Config 21) := ∑ A ∈ range 3, (CA g A + (Pay g A J x - ∑ k ∈ J, w3 g A (x k))) + ∑ k ∈ range 16, FN g k
def vx (g : ℕ) (J : Finset (Fin 21)) (x : Config 21) (y : Space) := vv g y + ∑ A ∈ range 3, UU g A J x y
theorem fill (F : FF) (hg : g < 2) (J x) {n} {ψ : Config n → ℝ} (t : Test ψ) (p : Pauli n ψ) :
    (n * -e0 - E1 g J x) * ∫ y, ψ y^2 ≤ ∑ i, ((∫ y, gradSqOf i ψ y)/2 + ∫ y, vx g J x (y i) * ψ y^2) := by
  choose f hf using atomb F.r F.m hg J x
  --> f : ℕ → ℕ → Space → ℝ
  --> hf : ∀ A < 3, (∀ (i : ℕ), Rapid (f A i)) ∧ (∀ (u : Space → ℝ), Rapid u → rk g A u ≤ (∫ (y : Space), UU g A J x y * u y ^ 2) + ∑ i ∈ range 5, 1 / De A (min i 2) * ip (f A i) u ^ 2) ∧ ∑ i ∈ range 5, 1 / De A (min i 2) * ip (f A i) (f A i) ≤ CA g A + (Pay g A J x - ∑ k ∈ J, w3 g A (x k))
  have hv : Weight (vx g J x) := by unfold vx; /-> ⊢ Weight fun y => vv g y + ∑ A ∈ range 3, UU g A J x y -/ fp
  have := filling_squares (e := -e0) (t := (range 3 ×ˢ range 5).disjSum (range 16)) (w := Sum.elim (fun a => 1/De a.1 (min a.2 2)) fun _ => 1) (f := Sum.elim (fun a => f a.1 a.2) fun k => cb g (Cf g k)) 0 le_rfl p t hv
    (by rintro (a | k) h
        --> a : ℕ × ℕ;  h : Sum.inl a ∈ (range 3 ×ˢ range 5).disjSum (range 16)
        --> ⊢ Rapid (Sum.elim (fun a => f a.1 a.2) (fun k => cb g (Cf g k)) (Sum.inl a))
        · exact (hf _ (mem_range.1 (mem_product.1 (inl_mem_disjSum.1 h)).1)).1 _
        --> k : ℕ;  h : Sum.inr k ∈ (range 3 ×ˢ range 5).disjSum (range 16)
        --> ⊢ Rapid (Sum.elim (fun a => f a.1 a.2) (fun k => cb g (Cf g k)) (Sum.inr k))
        · exact (cb_t ..).rapid)
    (by rintro (a | k) h <;> simp only [Sum.elim_inl, Sum.elim_inr] <;> ps) fun u hu => by
      --> u : Space → ℝ;  hu : Test u
      --> ⊢ -e0 * ∫ (y : Space), u y ^ 2 ≤ form₁ (vx g J x) u u + ∑ a ∈ (range 3 ×ˢ range 5).disjSum (range 16), Sum.elim (fun a => 1 / De a.1 (min a.2 2)) (fun x => 1) a * (∫ (y : Space), Sum.elim (fun a => f a.1 a.2) (fun k => cb g (Cf g k)) a y * u y) ^ 2
      have a := oneb2 F hg hu
      --> a : -e0 * ∫ (y : Space), u y ^ 2 ≤ (Tk u u + ∫ (y : Space), vv g y * u y ^ 2) + (∑ A ∈ range 3, rk g A u + ∑ k ∈ range 16, (∫ (x : Space), cb g (Cf g k) x * u x) ^ 2)
      have b := sum_le_sum fun A h => (hf A (mem_range.1 h)).2.1 u hu.rapid
      --> b : ∑ i ∈ range 3, rk g i u ≤ ∑ i ∈ range 3, ((∫ (y : Space), UU g i J x y * u y ^ 2) + ∑ i_1 ∈ range 5, 1 / De i (min i_1 2) * ip (f i i_1) u ^ 2)
      rw [form₁_self hv hu.trial, ← Tk_self]
      --> ⊢ -e0 * ∫ (y : Space), u y ^ 2 ≤ (Tk u u + ∫ (x_1 : Space), vx g J x x_1 * u x_1 ^ 2) + …
      simp only [sum_disjSum, sum_product, Sum.elim_inl, Sum.elim_inr, one_mul, vx, add_mul, sum_mul]; isplit
      --> ⊢ -e0 * ∫ (y : Space), u y ^ 2 ≤ Tk u u + ((∫ (a : Space), vv g a * u a ^ 2) + ∑ i ∈ range 3, ∫ (a : Space), UU g i J x a * u a ^ 2) + (∑ x ∈ range 3, ∑ x_1 ∈ range 5, 1 / De x (min x_1 2) * (∫ (y : Space), f x x_1 y * u y) ^ 2 + ∑ x ∈ range 16, (∫ (y : Space), cb g (Cf g x) y * u y) ^ 2)
      simp only [sum_add_distrib, ip] at b; /-> b : ∑ i ∈ range 3, rk g i u ≤ (∑ x_1 ∈ range 3, ∫ (y : Space), UU g x_1 J x y * u y ^ 2) + ∑ x ∈ range 3, ∑ i ∈ range 5, 1 / De x (min i 2) * (∫ (x_1 : Space), f x i x_1 * u x_1) ^ 2 -/ linarith
  --> this : (↑(spinCount n n 0) * -e0 - ∑ a ∈ (range 3 ×ˢ range 5).disjSum (range 16), Sum.elim (fun a => 1 / De a.1 (min a.2 2)) (fun x => 1) a * ∫ (y : Space), Sum.elim (fun a => f a.1 a.2) (fun k => cb g (Cf g k)) a y ^ 2) * ∫ (x : Config n), ψ x ^ 2 ≤ ∑ i with spin n i = 0, ((∫ (x : Config n), gradSqOf i ψ x) / 2 + ∫ (x_1 : Config n), vx g J x (x_1 i) * ψ x_1 ^ 2)
  rw [filter_true_of_mem (by simp [spin])] at this
  --> this : (↑(spinCount n n 0) * -e0 - ∑ a ∈ (range 3 ×ˢ range 5).disjSum (range 16), Sum.elim (fun a => 1 / De a.1 (min a.2 2)) (fun x => 1) a * ∫ (y : Space), Sum.elim (fun a => f a.1 a.2) (fun k => cb g (Cf g k)) a y ^ 2) * ∫ (x : Config n), ψ x ^ 2 ≤ ∑ i, ((∫ (x : Config n), gradSqOf i ψ x) / 2 + ∫ (x_1 : Config n), vx g J x (x_1 i) * ψ x_1 ^ 2)
  refine le_trans (mul_le_mul_of_nonneg_right (sub_le_sub_left ?_ _) (by positivity)) this
  --> ⊢ ∑ a ∈ (range 3 ×ˢ range 5).disjSum (range 16), Sum.elim (fun a => 1 / De a.1 (min a.2 2)) (fun x => 1) a * ∫ (y : Space), Sum.elim (fun a => f a.1 a.2) (fun k => cb g (Cf g k)) a y ^ 2 ≤ E1 g J x
  simp only [sum_disjSum, sum_product, Sum.elim_inl, Sum.elim_inr, one_mul, sq]
  --> ⊢ (∑ x ∈ range 3, ∑ x_1 ∈ range 5, 1 / De x (min x_1 2) * ∫ (y : Space), f x x_1 y * f x x_1 y) + ∑ x ∈ range 16, ∫ (y : Space), cb g (Cf g x) y * cb g (Cf g x) y ≤ E1 g J x
  refine add_le_add (sum_le_sum fun A h => (hf A (mem_range.1 h)).2.2) (sum_le_sum fun k h => ?_)
  --> k : ℕ;  h : k ∈ range 16  ⊢ ∫ (y : Space), cb g (Cf g k) y * cb g (Cf g k) y ≤ FN g k
  simp only [FN, ← OV_cb, chi3 (mem_range.1 h), le_refl]
def HS (g : ℕ) (I J : Finset (Fin 21)) (x : Config 21) := ∑ i ∈ I, vx g J x (x i) + (I.card * e0 + E1 g J x)
@[fun_prop] theorem vx_w {n} (J x) (i : Fin n) : Weight fun y : Config n => vx g J x (y i) := by
  have (A : ℕ) : Slow (UU g A J x) := UU_r.slow
  unfold vx vv; /-> ⊢ Weight fun y => v1 g (y i) - se + ∑ A ∈ range 3, w3 g A (y i) - ∑ A ∈ range 4, ZZ A / ‖y i - Rn g A‖ + ∑ A ∈ range 3, UU g A J x (y i) -/ fp
@[fun_prop] theorem HS_w (I J) : Weight fun x => HS g I J x := by
  have a (j) (i k : Fin 21) : Slow fun x : Config 21 => G (tt (28+j)) (x k) (x i) :=
    .of_bounded (by unfold G; fun_prop) 1 fun x => by rw [abs_of_pos G_pos]; /-> j : ℕ;  i k : Fin 21;  x : Config 21  ⊢ G (tt (28 + j)) (x k) (x i) ≤ 1 -/ exact G_le (by ps)
  have (f : ℕ → Fin 21 → Fin 21 → Config 21 → ℝ) (h : ∀ j i k, Slow (f j i k)) : Weight fun x : Config 21 => ∑ i ∈ I, (vv g (x i) + ∑ A ∈ range 3, ∑ j ∈ range 13, cc (28+j) * fn g A 2 j (x i) * ∑ k ∈ J, f j i k x) + (I.card * e0 + E1 g J x) := by
    unfold vv E1; /-> ⊢ Weight fun x => ∑ i ∈ I, (v1 g (x i) - se + ∑ A ∈ range 3, w3 g A (x i) - ∑ A ∈ range 4, ZZ A / ‖x i - Rn g A‖ + …) + (↑(#I) * e0 + (∑ A ∈ range 3, (CA g A + (Pay g A J x - ∑ k ∈ J, w3 g A (x k))) + ∑ k ∈ range 16, FN g k)) -/ fp
  exact this _ a
theorem slice (F : FF) (hg : g < 2) {ψ : Config 21 → ℝ} (t : Test ψ) (p : Pauli 11 ψ) {n} (e : Fin n ↪ Fin 21) {J} (d : Disjoint (univ.map e) J)
    (s : ∀ a b, (e a).val < 11 ↔ (e b).val < 11) : 0 ≤ ∫ x, (∑ i ∈ univ.map e, gradSqOf i ψ x/2 + HS g (univ.map e) J x * ψ x^2) := by
  let S := Slice.several e e.injective
  refine le_trans (by simp) (S.integral_le (G := fun _ => 0) (by simp) (by fp) fun x => ?_)
  --> x : Config 21
  --> ⊢ ∫ (y : Config n), 0 ≤ ∫ (y : Config n), ∑ i ∈ map e univ, gradSqOf i ψ (S.put x y) / 2 + HS g (map e univ) J (S.put x y) * ψ (S.put x y) ^ 2
  have T := S.test t x
  --> T : Test fun y => ψ (S.put x y)
  have f := fill F hg J x T (Slice.several_pauli e.injective p x fun a b _ => s a b)
  --> f : (↑n * -e0 - E1 g J x) * ∫ (y : Config n), ψ (S.put x y) ^ 2 ≤ ∑ i, ((∫ (y : Config n), gradSqOf i (fun y => ψ (S.put x y)) y) / 2 + ∫ (y : Config n), vx g J x (y i) * ψ (S.put x y) ^ 2)
  have o (y) (k) (h : k ∈ J) : S.put x y k = x k := Slice.several_put_other _ _ _ fun a q => disjoint_left.1 d (by simp [q]) h
  have ph (y t) : Ph t J (S.put x y) = Ph t J x := funext fun z => sum_congr rfl fun k h => by rw [o y k h]
  have w (y A) : ∑ k ∈ J, w3 g A (S.put x y k) = ∑ k ∈ J, w3 g A (x k) := sum_congr rfl fun k h => by rw [o y k h]
  have sp (y a) : S.put x y (e a) = y a := Slice.several_put ..
  have H (y) : HS g (univ.map e) J (S.put x y) = ∑ a, vx g J x (y a) + (n * e0 + E1 g J x) := by
    simp only [HS, vx, E1, UU, Uj, Pay, dl, ph, w, sum_map, sp, card_map, card_univ, Fintype.card_fin]
  have D (y a) : gradSqOf (e a) ψ (S.put x y) = gradSqOf a (fun y => ψ (S.put x y)) y := by
    have : HasFDerivAt (S.put x) S.embed y := by
      unfold Slice.put; simp only [map_sub]; /-> ⊢ HasFDerivAt (fun y => x + (S.embed y - S.embed (S.get x))) S.embed y -/ exact (S.embed.hasFDerivAt.sub_const _).const_add _
    have : fderiv ℝ (fun y => ψ (S.put x y)) y = _ := ((t.differentiable _).hasFDerivAt.comp y this).fderiv
    --> this : fderiv ℝ (fun y => ψ (S.put x y)) y = fderiv ℝ ψ (S.put x y) ∘SL S.embed
    simp only [gradSqOf, pd, this]; /-> ⊢ ∑ k, (fderiv ℝ ψ (S.put x y)) (unitOf (e a) k) ^ 2 = ∑ x_1, (fderiv ℝ ψ (S.put x y) ∘SL S.embed) (unitOf a x_1) ^ 2 -/ simp [S]
  simp only [H, sum_map, D]
  --> ⊢ ∫ (y : Config n), 0 ≤ ∫ (y : Config n), ∑ x_1, gradSqOf x_1 (fun y => ψ (S.put x y)) y / 2 + (∑ a, vx g J x (y a) + (↑n * e0 + E1 g J x)) * ψ (S.put x y) ^ 2
  obtain ⟨u, hu⟩ : ∃ u : Config n → ℝ, ∀ y, ψ (S.put x y) = u y := ⟨_, fun _ => rfl⟩
  simp only [hu, sum_add_distrib] at f T ⊢
  --> f : (↑n * -e0 - E1 g J x) * ∫ (y : Config n), u y ^ 2 ≤ ∑ x, (∫ (y : Config n), gradSqOf x (fun y => u y) y) / 2 + ∑ x_1, ∫ (y : Config n), vx g J x (y x_1) * u y ^ 2
  --> T : Test fun y => u y
  --> ⊢ ∫ (y : Config n), 0 ≤ ∫ (y : Config n), ∑ x, gradSqOf x (fun y => u y) y / 2 + … * u y ^ 2
  simp only [add_mul, sum_mul]; isplit; rw [integral_zero]; /-> ⊢ 0 ≤ ∑ x, (∫ (a : Config n), gradSqOf x (fun y => u y) a) / 2 + ((∑ i, ∫ (a : Config n), vx g J x (a i) * u a ^ 2) + ((↑n * e0 * ∫ (a : Config n), u a ^ 2) + E1 g J x * ∫ (a : Config n), u a ^ 2)) -/ linarith
theorem lower (F : FF) (hg : g < 2) : Elo g ≤ (molecule 21 11 (nuc g)).groundEnergy := by
  refine (regular_molecule ..).le_groundEnergy_iff.2 fun ψ t p => ?_
  --> ψ : (Fin 21 → Space) → ℝ;  t : Test ψ;  p : (molecule 21 11 (nuc g)).Allowed ψ
  --> ⊢ Elo g * ∫ (x : Fin 21 → Space), ψ x ^ 2 ≤ (molecule 21 11 (nuc g)).energy ψ
  let e : Fin 11 ↪ Fin 21 := Fin.castAddEmb 10
  let f : Fin 10 ↪ Fin 21 := Fin.natAddEmb 11
  have d : Disjoint (univ.map e) (univ.map f) := by decide
  have u : univ.map e ∪ univ.map f = univ := by decide
  have a := slice F hg t p e d (by decide)
  --> a : 0 ≤ ∫ (x : Config 21), ∑ i ∈ map e univ, gradSqOf i ψ x / 2 + HS g (map e univ) (map f univ) x * ψ x ^ 2
  have b := slice F hg t p f d.symm (by decide)
  --> b : 0 ≤ ∫ (x : Config 21), ∑ i ∈ map f univ, gradSqOf i ψ x / 2 + HS g (map f univ) (map e univ) x * ψ x ^ 2
  have c1 : (univ.map e).card = 11 := by simp
  have c2 : (univ.map f).card = 10 := by simp
  generalize univ.map e = I at *; generalize univ.map f = J at *
  --> I : Finset (Fin 21);  c1 : #I = 11;  J : Finset (Fin 21);  c2 : #J = 10;  d : Disjoint I J
  --> u : I ∪ J = univ;  a : 0 ≤ ∫ (x : Config 21), ∑ i ∈ I, gradSqOf i ψ x / 2 + HS g I J x * ψ x ^ 2
  --> b : 0 ≤ ∫ (x : Config 21), ∑ i ∈ J, gradSqOf i ψ x / 2 + HS g J I x * ψ x ^ 2
  have hw := (regular_molecule 21 11 (nuc g)).weight
  --> hw : Weight (molecule 21 11 (nuc g)).potential
  have c : ∫ x, (HS g I J x * ψ x^2 + HS g J I x * ψ x^2 + Elo g * ψ x^2) ≤ ∫ x, (molecule 21 11 (nuc g)).potential x * ψ x^2 := by
    refine integral_mono_ae (by fp) (by fp) ?_
    --> ⊢ (fun x => …) ≤ᵐ[volume] fun x => …
    filter_upwards [ae_distinct] with x h
    --> x : Config 21;  h : ∀ (i j : Fin 21), i ≠ j → x i ≠ x j
    --> ⊢ HS g I J x * ψ x ^ 2 + HS g J I x * ψ x ^ 2 + Elo g * ψ x ^ 2 ≤ (molecule 21 11 (nuc g)).potential x * ψ x ^ 2
    simp only [← add_mul]; refine mul_le_mul_of_nonneg_right ?_ (sq_nonneg _)
    --> ⊢ HS g I J x + HS g J I x + Elo g ≤ (molecule 21 11 (nuc g)).potential x
    have := clas (g := g) F.r F.p d u h
    --> this : Cl g I J x + Cl g J I x ≤ ∑ i, ∑ k < i, 1 / ‖x i - x k‖
    have q : (molecule 21 11 (nuc g)).potential x = ∑ i, ∑ k ∈ Iio i, 1/‖x i - x k‖ - ∑ i ∈ I ∪ J, ∑ A ∈ range 4, ZZ A / ‖x i - Rn g A‖ + NR g := by
      rw [← NR_eq, u, ← sum_sub_distrib]; simp only [molecule, coulomb, nuc, sum_nucleiOf]; /-> ⊢ ∑ x_1, (∑ j < x_1, 1 / ‖x x_1 - x j‖ - ∑ x_2 ∈ range 4, ZZ x_2 / ‖x x_1 - !₂[RR g x_2 0, RR g x_2 1, RR g x_2 2]‖) + nuclearRepulsion (nucleiOf 4 ZZ (RR g)) = ∑ x_1, (∑ k < x_1, 1 / ‖x x_1 - x k‖ - ∑ A ∈ range 4, ZZ A / ‖x x_1 - Rn g A‖) + nuclearRepulsion (nucleiOf 4 ZZ (RR g)) -/ rfl
    rw [q, sum_union d]
    --> ⊢ HS g I J x + HS g J I x + Elo g ≤ ∑ i, ∑ k < i, 1 / ‖x i - x k‖ - (∑ x_1 ∈ I, ∑ A ∈ range 4, ZZ A / ‖x x_1 - Rn g A‖ + ∑ x_1 ∈ J, ∑ A ∈ range 4, ZZ A / ‖x x_1 - Rn g A‖) + NR g
    simp only [Cl, HS, vx, vv, E1, Elo, c1, c2, sum_add_distrib, sum_sub_distrib, sum_comm (s := I), sum_comm (s := J)] at this ⊢
    --> this : ∑ x_1 ∈ I, v1 g (x x_1) - ∑ x ∈ I, se - Ec g + (∑ x_1 ∈ range 3, Pay g x_1 I x + ∑ x_1 ∈ range 3, ∑ i ∈ I, UU g x_1 J x (x i)) + (∑ x_1 ∈ J, v1 g (x x_1) - ∑ x ∈ J, se - Ec g + (∑ x_1 ∈ range 3, Pay g x_1 J x + ∑ x_1 ∈ range 3, ∑ i ∈ J, UU g x_1 I x (x i))) ≤ ∑ i, ∑ k < i, 1 / ‖x i - x k‖
    --> ⊢ (long)
    push_cast; linarith
  rw [energy_eq hw t.trial, ← u, sum_union d]
  --> ⊢ … ≤ ∑ x ∈ I, (∫ (x_1 : Config 21), gradSqOf x ψ x_1) / (2 * (molecule 21 11 (nuc g)).mass x) + ∑ x ∈ J, (∫ (x_1 : Config 21), gradSqOf x ψ x_1) / (2 * (molecule 21 11 (nuc g)).mass x) + ∫ (x : Fin 21 → Space), (molecule 21 11 (nuc g)).potential x * ψ x ^ 2
  simp only [show ∀ i, (molecule 21 11 (nuc g)).mass i = 1 from fun _ => rfl, mul_one]
  --> ⊢ … ≤ ∑ x ∈ I, … / 2 + ∑ x ∈ J, … / 2 + …
  revert a b c; isplit; intro a b c; /-> a : 0 ≤ ∑ x ∈ I, (∫ (a : Config 21), gradSqOf x ψ a) / 2 + ∫ (a : Config 21), HS g I J a * ψ a ^ 2;  b : 0 ≤ ∑ x ∈ J, (∫ (a : Config 21), gradSqOf x ψ a) / 2 + ∫ (a : Config 21), HS g J I a * ψ a ^ 2;  c : ((∫ (a : Config 21), HS g I J a * ψ a ^ 2) + ∫ (a : Config 21), HS g J I a * ψ a ^ 2) + Elo g * ∫ (a : Config 21), ψ a ^ 2 ≤ … -/ linarith
theorem mol_perm {l m : List (ℝ × Space)} (h : l.Perm m) : molecule 21 11 l = molecule 21 11 m := by
  have : nuclearRepulsion l = nuclearRepulsion m := by
    induction h with
    --> ⊢ nuclearRepulsion [] = nuclearRepulsion []
    | nil => rfl
    --> a : ℝ × Space;  h : l₁✝.Perm l₂✝;  ih : nuclearRepulsion l₁✝ = nuclearRepulsion l₂✝
    --> ⊢ nuclearRepulsion (a :: l₁✝) = nuclearRepulsion (a :: l₂✝)
    | cons a h ih => simp only [nuclearRepulsion, ih, (h.map _).sum_eq]
    --> a b : ℝ × Space  ⊢ nuclearRepulsion (b :: a :: l) = nuclearRepulsion (a :: b :: l)
    | swap a b l => simp only [nuclearRepulsion, List.map_cons, List.sum_cons, norm_sub_rev a.2 b.2]; /-> ⊢ b.1 * a.1 / ‖b.2 - a.2‖ + (List.map (fun m => b.1 * m.1 / ‖b.2 - m.2‖) l).sum + ((List.map (fun m => a.1 * m.1 / ‖a.2 - m.2‖) l).sum + nuclearRepulsion l) = a.1 * b.1 / ‖b.2 - a.2‖ + (List.map (fun m => a.1 * m.1 / ‖a.2 - m.2‖) l).sum + ((List.map (fun m => b.1 * m.1 / ‖b.2 - m.2‖) l).sum + nuclearRepulsion l) -/ ring
    --> a✝¹ : l₁✝.Perm l₂✝;  a✝ : l₂✝.Perm l₃✝;  a : nuclearRepulsion l₁✝ = nuclearRepulsion l₂✝
    --> b : nuclearRepulsion l₂✝ = nuclearRepulsion l₃✝  ⊢ nuclearRepulsion l₁✝ = nuclearRepulsion l₃✝
    | trans _ _ a b => exact a.trans b
  simp only [molecule, coulomb, this, (h.map _).sum_eq]
theorem quant : quantity = (molecule 21 11 (nuc 0)).groundEnergy - (molecule 21 11 (nuc 1)).groundEnergy := by
  let n (g A : ℕ) : ℝ × Space := (ZZ A, Rn g A)
  have a : geometryA = [2,0,1,3].map (n 0) := by simp [geometryA, n, ZZ, Rn, pt, RR, pick]
  have b : geometryB = [2,1,0,3].map (n 1) := by simp [geometryB, n, ZZ, Rn, pt, RR, pick]
  rw [quantity, a, b, mol_perm ((by decide : [2,0,1,3].Perm (List.range 4)).map _), mol_perm ((by decide : [2,1,0,3].Perm (List.range 4)).map _)]; /-> ⊢ (molecule 21 11 (List.map (n 0) (List.range 4))).groundEnergy - (molecule 21 11 (List.map (n 1) (List.range 4))).groundEnergy = … -/ rfl
end W
end
theorem main : Facts → Claim (-13.75575) ∧ ¬Claim (13.662548) := fun h => by
  --> ⊢ Claim (-13.75575) ∧ ¬Claim 13.662548
  have F : W.FF := ⟨h.Rad, h.Pot, h.Count, h.One, h.Main⟩
  have a := W.lower F (g := 0) (by simp)
  --> a : Numerics.Elo 0 ≤ (molecule 21 11 (W.nuc 0)).groundEnergy
  have b := W.lower F (g := 1) (by simp)
  --> b : Numerics.Elo 1 ≤ (molecule 21 11 (W.nuc 1)).groundEnergy
  have c := W.upper h.Up 0 (by simp)
  --> c : (molecule 21 11 (W.nuc 0)).groundEnergy ≤ Numerics.Eup 0
  have d := W.upper h.Up 1 (by simp)
  --> d : (molecule 21 11 (W.nuc 1)).groundEnergy ≤ Numerics.Eup 1
  obtain ⟨p, q⟩ := F.m.2.1
  --> p : -13.75575 ≤ Numerics.Elo 0 - Numerics.Eup 1;  q : Numerics.Eup 0 - Numerics.Elo 1 < 13.662548
  simp only [Claim, W.quant, not_le]; /-> ⊢ -13.75575 ≤ (molecule 21 11 (W.nuc 0)).groundEnergy - (molecule 21 11 (W.nuc 1)).groundEnergy ∧ (molecule 21 11 (W.nuc 0)).groundEnergy - (molecule 21 11 (W.nuc 1)).groundEnergy < 13.662548 -/ constructor <;> linarith
end
```
